# LiHe₃²⁺: spin gap: bounds proved in Lean

## Problem

I want rigorous lower and upper bounds on a spin gap, in hartree, of LiHe₃²⁺ in a three-dimensional arrangement. It is the lowest energy among states with total spin 3/2, minus the lowest among states with total spin 1/2. The Hamiltonian is the nonrelativistic Coulomb one, with fixed point nuclei, and the energy includes their repulsion. The Lean file below gives their positions in bohr.

## Result

The exact value is between 0.4340543 and 0.9365726. The bounds differ by 54% of the upper one.

## The claim in Lean 4

```lean
import Mathlib

open MeasureTheory

abbrev Space := EuclideanSpace ℝ (Fin 3)

/-- `N` quantum particles: their masses, their potential energy, and a condition on their wave function. -/
structure Particles (N : ℕ) where
  mass : Fin N → ℝ
  potential : (Fin N → Space) → ℝ
  Allowed : ((Fin N → Space) → ℝ) → Prop

def Particles.IsState {N : ℕ} (S : Particles N) (ψ : (Fin N → Space) → ℝ) : Prop :=
  ContDiff ℝ (⊤ : ℕ∞) ψ ∧ HasCompactSupport ψ ∧ S.Allowed ψ ∧ ∫ x, ψ x ^ 2 = 1

noncomputable def kinetic {N : ℕ} (mass : Fin N → ℝ) (ψ : (Fin N → Space) → ℝ)
    (x : Fin N → Space) : ℝ :=
  ∑ i, ∑ k, fderiv ℝ ψ x (Pi.single i (EuclideanSpace.single k 1)) ^ 2 / (2 * mass i)

noncomputable def Particles.energy {N : ℕ} (S : Particles N) (ψ : (Fin N → Space) → ℝ) : ℝ :=
  ∫ x, (kinetic S.mass ψ x + S.potential x * ψ x ^ 2)

noncomputable def Particles.groundEnergy {N : ℕ} (S : Particles N) : ℝ :=
  sInf (S.energy '' {ψ | S.IsState ψ})

/-- The Pauli principle for electrons, of which the first `up` have spin up and the rest spin down. -/
def Pauli {N : ℕ} (up : ℕ) (ψ : (Fin N → Space) → ℝ) : Prop :=
  ∀ i j : Fin N, i ≠ j → (i.val < up ↔ j.val < up) → ∀ x, ψ (x ∘ Equiv.swap i j) = -ψ x

/-- The Coulomb energy of electrons at `x`, among nuclei given as (charge, position). -/
noncomputable def coulomb {N : ℕ} (nuclei : List (ℝ × Space)) (x : Fin N → Space) : ℝ :=
  ∑ i, ((∑ j ∈ Finset.Iio i, 1 / ‖x i - x j‖) - (nuclei.map fun n => n.1 / ‖x i - n.2‖).sum)

/-- The Coulomb repulsion of the nuclei, with each pair counted once. -/
noncomputable def nuclearRepulsion : List (ℝ × Space) → ℝ
  | [] => 0
  | n :: rest => (rest.map fun m => n.1 * m.1 / ‖n.2 - m.2‖).sum + nuclearRepulsion rest

/-- `N` electrons, `up` of them with spin up, among fixed nuclei. -/
noncomputable def molecule (N up : ℕ) (nuclei : List (ℝ × Space)) : Particles N where
  mass _ := 1
  potential x := coulomb nuclei x + nuclearRepulsion nuclei
  Allowed := Pauli up

/-- The same particles, with a further condition on their wave function. -/
def Particles.restrict {N : ℕ} (S : Particles N) (P : ((Fin N → Space) → ℝ) → Prop) : Particles N :=
  { S with Allowed := fun ψ => S.Allowed ψ ∧ P ψ }

/-- The same particles, with `V` added to their potential energy. -/
def Particles.perturb {N : ℕ} (S : Particles N) (V : (Fin N → Space) → ℝ) : Particles N :=
  { S with potential := fun x => S.potential x + V x }

/-- The energy levels, by the min-max principle. They are counted from 0, with multiplicity. -/
noncomputable def Particles.level {N : ℕ} (S : Particles N) (k : ℕ) : ℝ :=
  sInf {E | ∃ ψ : Fin (k + 1) → (Fin N → Space) → ℝ, ∀ c : Fin (k + 1) → ℝ, ∑ a, c a ^ 2 = 1 →
    S.IsState (∑ a, c a • ψ a) ∧ S.energy (∑ a, c a • ψ a) ≤ E}

noncomputable def mean {N : ℕ} (f ψ : (Fin N → Space) → ℝ) : ℝ :=
  ∫ x, f x * ψ x ^ 2

/-- The value of `A` in the ground state, or its least value if there are several: the lower limit of
`A ψ` as the energy of `ψ` tends to the lowest. -/
noncomputable def Particles.groundValue {N : ℕ} (S : Particles N) (A : ((Fin N → Space) → ℝ) → ℝ) : ℝ :=
  sSup {a | ∃ ε > 0, ∀ ψ, S.IsState ψ → S.energy ψ ≤ S.groundEnergy + ε → a ≤ A ψ}

/-- Fock's condition that the spin can't be raised. With `Pauli up`, it makes the total spin exactly `up - N / 2`. -/
def PureSpin {N : ℕ} (up : ℕ) (ψ : (Fin N → Space) → ℝ) : Prop :=
  ∀ j : Fin N, up ≤ j.val → ∀ x, ψ x = ∑ i : Fin N with i.val < up, ψ (x ∘ Equiv.swap i j)

noncomputable def nuclei : List (ℝ × Space) :=
  [(3, !₂[0.073, 0.015, -2.67]), (2, !₂[-0.251, 0.962, 0.308]), (2, !₂[0.174, 1.006, 2.377]),
   (2, !₂[-0.033, -1.99, 1.32])]

noncomputable def reference : Particles 7 :=
  (molecule 7 4 nuclei).restrict fun ψ =>
    PureSpin 4 ψ

noncomputable def states : Particles 7 :=
  (molecule 7 5 nuclei).restrict fun ψ =>
    PureSpin 5 ψ

noncomputable def quantity : ℝ :=
  states.groundEnergy - reference.groundEnergy

def Claim (bound : ℝ) : Prop :=
  bound ≤ quantity
```

## Numerical facts

These assertions were checked in ball arithmetic. The proof assumes them, as the proposition `Facts` about exact real numbers, with their definitions in the namespace `Numerics`. A body of `...` stands for an array in the certificate.

```python
# Left out here: 62 repetitive lines, which define qm_gauss_derivative, qm_gauss_coefficient, qm_boys_down, qm_hermite_coulomb, qm_expansion, qm_product, qm_overlap, qm_slopes, qm_triple.

def dat(b: Nat, k: Nat) -> Nat: ...
def off(k: Nat) -> Nat: ...
def flt(k: Nat) -> Real: ...
def dn(a: Nat, k: Nat) -> Nat:
    o = off(a)+k
    return sum((dat(b,o)*256**b) for b in range(7))
def dv(a: Nat, k: Nat) -> Real:
    u = dn(a,k)
    return real(u//2) if u%2==0 else -real(u//2+1)
def df(a: Nat, k: Nat) -> Real:
    return flt(off(a)+k)
@table(1020)
def ga(u: Nat) -> Real:
    return max(df(0,u),0.001)
@table(1020, 3)
def gp(u: Nat, k: Nat) -> Real:
    return dv(1,3*u+k)/1000000
@table(1020)
def gn(u: Nat) -> Real:
    return sqrt(sqrt(2*ga(u)/pi)**3)
def nz(a: Nat) -> Real:
    return 3.0 if a==0 else 2.0
def pick(k: Nat, x: Real, y: Real, z: Real) -> Real:
    return x if k==0 else y if k==1 else z
@table(4, 3)
def np(a: Nat, k: Nat) -> Real:
    return pick(k,0.073,0.015,-2.67) if a==0 else pick(k,-0.251,0.962,0.308) if a==1 else pick(k,0.174,1.006,2.377) if a==2 else pick(k,-0.033,-1.99,1.32)
@table(4, 4)
def nd(a: Nat, c: Nat) -> Real:
    return sum(((np(a,k)-np(c,k))**2) for k in range(3))
vnn = sum((nz(a)*nz(c)/sqrt(nd(a,c))) for a in range(4) for c in range(a))
def pe(u: Nat, v: Nat) -> Real:
    return ga(u)+ga(v)
def px(u: Nat, v: Nat) -> Real:
    return ga(u)*ga(v)/pe(u,v)
def pc(u: Nat, v: Nat, k: Nat) -> Real:
    return (ga(u)*gp(u,k)+ga(v)*gp(v,k))/pe(u,v)
def dd(u: Nat, v: Nat) -> Real:
    return sum(((gp(u,k)-gp(v,k))**2) for k in range(3))
def pk(u: Nat, v: Nat) -> Real:
    return gn(u)*gn(v)*exp(-px(u,v)*dd(u,v))
def SSf(u: Nat, v: Nat) -> Real:
    return pk(u,v)*sqrt(pi/pe(u,v))**3
@table(1020, 1020)
def SSt(u: Nat, v: Nat) -> Real:
    return SSf(u,v) if v<=u else 0
def SS(u: Nat, v: Nat) -> Real:
    return SSt(u,v) if v<=u else SSt(v,u)
hsp = sqrt(pi)/2
def eov(s: Real) -> Real:
    return hsp*erf(s)/s
def F0(t: Real) -> Real:
    return eov(sqrt(t)) if 0.001<t else boys(0,t)
@table(816, 818)
def Mk(k: Nat, v: Nat) -> Real:
    return dv(2,k*818+v)*df(3,k)
e0 = df(4,0)
@table(8000)
def rn(r: Nat) -> Nat:
    return dn(5,r)
@table(8000)
def ro(r: Nat) -> Nat:
    return dn(6,r)
@table(50000)
def eI(k: Nat) -> Nat:
    return min(dn(7,k),817)
@table(50000)
def wp(k: Nat) -> Nat:
    return dn(8,k)
@table(50000)
def wm(k: Nat) -> Nat:
    return dn(9,k)
@table(50000)
def ex(k: Nat) -> Real:
    return (real(wp(k))-wm(k))/1048576
@table(5, 5)
def OO(l: Nat, a: Nat) -> Real:
    return df(10,5*l+a)
@table(1745, 1745)
def LL(i: Nat, j: Nat) -> Real:
    return 0 if i<j else (1.0 if i==j else 0) if i<5 else dv(11,i*(i+1)//2+j)*df(12,i)*(1 if j<823 else 32)

def F1(t: Real) -> Real:
    return (F0(t)-exp(-t))/(2*t) if 0.001<t else boys(1,t)
def pn(u: Nat, v: Nat, c: Nat) -> Real:
    return sum(((pc(u,v,k)-np(c,k))**2) for k in range(3))
def HHf(u: Nat, v: Nat) -> Real:
    return SS(u,v)*(px(u,v)*(3-2*px(u,v)*dd(u,v)))-pk(u,v)*(2*pi/pe(u,v))*sum((nz(c)*F0(pe(u,v)*pn(u,v,c))) for c in range(4))
@table(1020, 1020)
def HHt(u: Nat, v: Nat) -> Real:
    return HHf(u,v) if v<=u else 0
def HH(u: Nat, v: Nat) -> Real:
    return HHt(u,v) if v<=u else HHt(v,u)
def tv(u: Nat, v: Nat, c: Nat) -> Real:
    p = pe(u,v)
    t = p*pn(u,v,c)
    f = F0(t)
    return 3*ga(u)*f-2*ga(u)**2*((3*f-exp(-t))/(2*p)-2*F1(t)*sum(((pc(u,v,k)-np(c,k))*(pc(u,v,k)-gp(u,k))) for k in range(3))+f*sum(((pc(u,v,k)-gp(u,k))**2) for k in range(3)))
def daw(t: Real) -> Real:
    return exp(-t)*boys(0,-t)
ng = dn(13,0)
@table(ng)
def gw(g: Nat) -> Real:
    return abs(df(14,g))
@table(ng)
def gb(g: Nat) -> Real:
    return 0 if g==0 else abs(df(15,g))
def grid(i: Nat) -> Real:
    return ((real(i)+800)/40000)**4
def gv(r: Real, s: Real) -> Real:
    return sum((gw(g)*exp(-gb(g)*r**2)*(1-gb(g)*(s**2-r**2))) for g in range(ng))*s
assert 0<ng and 1<=gw(0)*grid(119199) and all((1<=gv(grid(i),grid(i)) and 1<=gv(grid(i),grid(i+1))) for i in range(119199))
def vv1(p: Real, x: Real, y: Real, d: Real, g: Nat) -> Real:
    q = p+gb(g)
    e = gb(g)*y/q
    return gw(g)/q*exp(-e)*F0(x+gb(g)*d-e)
def vv(p: Real, x: Real, y: Real, d: Real) -> Real:
    return sum((vv1(p,x,y,d,g)) for g in range(ng))
def H2(u: Nat, v: Nat) -> Real:
    return SS(u,v)*(px(u,v)**2*(15-20*px(u,v)*dd(u,v)+4*(px(u,v)*dd(u,v))**2))-pk(u,v)*(2*pi/pe(u,v))*sum((nz(c)*(tv(u,v,c)+tv(v,u,c))) for c in range(4))+(SS(u,v)*(2*pe(u,v))*sum(((nz(c)**2+0.000003)*daw(pe(u,v)*pn(u,v,c))) for c in range(4))+pk(u,v)*(2*pi)*sum((2*nz(a)*nz(c)*vv(pe(u,v),pe(u,v)*pn(u,v,a),pe(u,v)*pn(u,v,c),nd(c,a))) for c in range(4) for a in range(c)))

@table(922, 816)
def SM(v: Nat, k: Nat) -> Real:
    return sum((Mk(k,w)*SS(v,w)) for w in range(818))
def AAf(u: Nat, v: Nat) -> Real:
    return HH(u,v)-e0*SS(u,v)+sum((SM(u,k)*SM(v,k)) for k in range(816))
@table(922, 922)
def AAt(u: Nat, v: Nat) -> Real:
    return AAf(u,v) if v<=u else 0
def AA(u: Nat, v: Nat) -> Real:
    return AAt(u,v) if v<=u else AAt(v,u)
@table(922)
def pm(k: Nat) -> Nat:
    return dn(16,k)
@table(922, 922)
def FF(r: Nat, k: Nat) -> Real:
    return 0 if r<k else dv(17,r*(r+1)//2+k)*df(18,k)
@table(922, 922)
def FA(r: Nat, v: Nat) -> Real:
    return sum((FF(r,k)*AA(pm(k),v)) for k in range(r+1))
def RM(i: Nat, j: Nat) -> Real:
    return (1.0 if i==j else 0)-sum((FF(j,k)*FA(i,pm(k))) for k in range(j+1))
assert psd(922, lambda i,j: (2*RM(i,j) if j<i else RM(i,j) if j==i else 0))
@table(922, 818)
def KK(u: Nat, w: Nat) -> Real:
    return sum((SM(u,k)*Mk(k,w)) for k in range(816))
def GGf(u: Nat, v: Nat) -> Real:
    return H2(u,v)-e0*(HH(u,v)+AA(u,v))+sum((KK(u,w)*HH(v,w)) for w in range(818))+sum((KK(v,w)*AA(u,w)) for w in range(818))
@table(922, 922)
def GGt(u: Nat, v: Nat) -> Real:
    return GGf(u,v) if v<=u else 0
def GG(u: Nat, v: Nat) -> Real:
    return GGt(u,v) if v<=u else GGt(v,u)
@table(922, 922)
def FG(r: Nat, v: Nat) -> Real:
    return sum((FF(r,k)*GG(pm(k),pm(v))) for k in range(r+1)) if v<=r else 0
def BG(i: Nat, v: Nat) -> Real:
    return sum((OO(i,a)*sum((ex(ro(a)+e)*SS(eI(ro(a)+e),v)) for e in range(rn(a)))) for a in range(5)) if i<5 else SS(i-5,v) if i<823 else FA(i-823,v)
def GR(i: Nat, j: Nat) -> Real:
    return sum((OO(j,a)*sum((ex(ro(a)+e)*BG(i,eI(ro(a)+e))) for e in range(rn(a)))) for a in range(5)) if j<5 else BG(i,j-5) if j<823 else sum((FF(j-823,k)*FG(i-823,k)) for k in range(j-823+1))
def GM(i: Nat, j: Nat) -> Real:
    return 0.999999999*sum((LL(i,k)*LL(j,k)) for k in range(j+1))-GR(i,j)
assert all((0<LL(i,i)) for i in range(1745))
assert psd(1745, lambda i,j: (2*GM(i,j) if j<i else GM(i,j) if j==i else 0))
@table(823, 816)
def XX(p: Nat, k: Nat) -> Real:
    return sum((0 if v+5<p else Mk(k,v)*LL(v+5,p)) for v in range(818))
@table(1745, 922)
def LR(p: Nat, r: Nat) -> Real:
    return LL(823+r,p)
def HPf(p: Nat, q: Nat) -> Real:
    return sum((0 if 823+r<p else LR(p,r)*LR(q,r)) for r in range(922))-(sum((XX(p,k)*XX(q,k)) for k in range(816)) if p<823 else 0)
@table(1745, 1745)
def HPt(p: Nat, q: Nat) -> Real:
    return HPf(p,q) if q<=p else 0
def HP(p: Nat, q: Nat) -> Real:
    return HPt(p,q) if q<=p else HPt(q,p)

def qo(l: Nat) -> Nat:
    return sum(((2*a+1)*(8-a)) for a in range(l))
@table(204)
def ql(q: Nat) -> Nat:
    return sum((1 if qo(a+1)<=q else 0) for a in range(7))
@table(204)
def qk(q: Nat) -> Nat:
    return (q-qo(ql(q)))//(8-ql(q))
@table(204)
def qj(q: Nat) -> Nat:
    return (q-qo(ql(q)))%(8-ql(q))
@table(16)
def hka(n: Nat) -> Real:
    return 9/(real(n)+1)
@table(8, 34)
def hb(n: Nat, i: Nat) -> Real:
    return max(df(46,i),0.001)*hka(n)**2
def cst(a: Real, b: Real, k: Nat, x: Real) -> Real:
    return real(max(k,1))/(a+b*x)
def cit(e: Nat, a: Real, b: Real, k: Nat, x: Real) -> Real:
    return cst(a,b,k,cst(a,b,k+1,x)) if e==0 else cit(e-1,a,b,k,cit(e-1,a,b,k+2**e,x))
@table(19, 8, 34)
def clo(k: Nat, n: Nat, i: Nat) -> Real:
    return cit(5+i//3 if k<2*n+4 else 0,hka(n),2*hb(n,i),k,0)
def mlo(n: Nat, i: Nat, k: Nat) -> Real:
    return prod((clo(s,n,i)) for s in range(k+1))
def mhi(n: Nat, i: Nat, k: Nat) -> Real:
    return prod((cst(hka(n),2*hb(n,i),s,clo(s+1,n,i))) for s in range(k+1))
def gmo(l: Nat, b: Real) -> Real:
    return sqrt(pi/b)/2 if l==0 else (2*real(l)-1)/(2*b)*gmo(l-1,b)
def hcn(l: Nat, j: Nat) -> Real:
    return sqrt(9)/(real(j)+l+1)*((2*hka(j+l))**(l+1)*sqrt(factorial(j)/factorial(j+2*l+1)))
def hla(l: Nat, j: Nat, s: Nat) -> Real:
    return hcn(l,j)*((-1)**s*choose(j+(2*l+1),s+(2*l+1))/factorial(s)*(2*hka(j+l))**s)
@table(8, 8, 34)
def hdd(l: Nat, j: Nat, i: Nat) -> Real:
    return hcn(l,j)*df(47,(8*l+j)*34+i)
def hhf(l: Nat, j: Nat) -> Real:
    return sum((min(hla(l,j,s)*hdd(l,j,i)*mlo(j+l,i,2*l+2+s),hla(l,j,s)*hdd(l,j,i)*mhi(j+l,i,2*l+2+s))) for s in range(j+1) for i in range(34))
def hff(l: Nat, j: Nat) -> Real:
    return sum((hdd(l,j,i)*hdd(l,j,s)*gmo(l+1,hb(j+l,i)+hb(j+l,s))) for i in range(34) for s in range(34))
@table(204)
def hlam(q: Nat) -> Real:
    return max(hka(qj(q)+ql(q))**2/2-1/2,0)
@table(204)
def her(q: Nat) -> Real:
    return 1-2*hhf(ql(q),qj(q))+hff(ql(q),qj(q))
htr = sum((hlam(q)*her(q)) for q in range(204))
def hlg(j: Nat, m: Nat, z: Real, s: Real) -> Real:
    return prod((2*real(i)+1) for i in range(m)) if j==0 else (2*real(m)+1)*z*prod((2*real(i)+1) for i in range(m)) if j==1 else ((2*real(j)+2*real(m)-1)*z*hlg(j-1,m,z,s)-(real(j)+2*real(m)-1)*s*hlg(j-2,m,z,s))/real(j)
def hpl(m: Nat, x: Real, y: Real, a: Real, b: Real) -> Real:
    return a if m==0 else hpl(m-1,x,y,a*x-b*y,a*y+b*x)
def hY(l: Nat, k: Nat, x: Real, y: Real, z: Real) -> Real:
    m = k-l if l<=k else l-k
    return sqrt((2*real(l)+1)*factorial(l-m)/((4 if k==l else real(2))*pi*factorial(l+m)))*(hlg(l-m,m,z,x**2+y**2+z**2)*(hpl(m,x,y,1,0) if l<=k else hpl(m,x,y,0,-1)))
@table(4, 8, 818, 34)
def hE(c: Nat, n: Nat, v: Nat, i: Nat) -> Real:
    return gn(v)*exp(-(ga(v)*hb(n,i)/(ga(v)+hb(n,i)))*sum(((gp(v,k)-np(c,k))**2) for k in range(3)))*sqrt(pi/(ga(v)+hb(n,i)))**3
@table(4, 8, 8, 818)
def hR(c: Nat, l: Nat, j: Nat, v: Nat) -> Real:
    return sum((hdd(l,j,i)*(hE(c,j+l,v,i)*(ga(v)/(ga(v)+hb(j+l,i)))**l)) for i in range(34)) if j+l<8 else 0
@table(4, 204, 818)
def hov(c: Nat, q: Nat, v: Nat) -> Real:
    return sqrt(hlam(q))*(hY(ql(q),qk(q),gp(v,0)-np(c,0),gp(v,1)-np(c,1),gp(v,2)-np(c,2))*hR(c,ql(q),qj(q),v))
@table(4)
def hz(c: Nat) -> Real:
    return 1/sqrt(nz(c))
@table(4, 204, 204)
def hom(c: Nat, p: Nat, q: Nat) -> Real:
    return hz(c)*sum((Mk(204*c+q,w)*hov(c,p,w)) for w in range(818))
def hmm(c: Nat, p: Nat, q: Nat) -> Real:
    return hz(c)*(hz(c)*sum((Mk(204*c+q,w)*SM(w,204*c+p)) for w in range(818)))
def heps(c: Nat) -> Real:
    return max(df(48,c),0)
def hP(c: Nat, p: Nat, q: Nat) -> Real:
    return (heps(c)-50000*htr-hlam(p) if p==q else 0)+hom(c,p,q)+hom(c,q,p)-1.00002*hmm(c,p,q)
assert all((psd(204, lambda p,q: hP(c,p,q))) for c in range(4))
assert e0 <= -1/2-sum((nz(c)/8*heps(c)) for c in range(4))

@table(98, 98)
def uix(p: Nat, q: Nat) -> Nat:
    return p*(p+1)//2+q if q<=p else q*(q+1)//2+p
@table(4851)
def uI(t: Nat) -> Nat:
    return sum((1 if (k+1)*(k+2)//2<=t else 0) for k in range(98))
@table(4851)
def uJ(t: Nat) -> Nat:
    return t-uI(t)*(uI(t)+1)//2
assert all(((uI(uix(p,q))==p and uJ(uix(p,q))==q) or (uI(uix(p,q))==q and uJ(uix(p,q))==p)) for p in range(98) for q in range(98))
@table(4851)
def ue(t: Nat) -> Real:
    return pe(922+uI(t),922+uJ(t))
@table(4851, 3)
def uc(t: Nat, k: Nat) -> Real:
    return pc(922+uI(t),922+uJ(t),k)
@table(4851)
def uw(t: Nat) -> Real:
    return pi*pk(922+uI(t),922+uJ(t))/ue(t)
def uGf(t: Nat, u: Nat) -> Real:
    return 2*uw(t)*uw(u)*sqrt(pi/(ue(t)+ue(u)))*F0(ue(t)*ue(u)/(ue(t)+ue(u))*sum(((uc(t,k)-uc(u,k))**2) for k in range(3)))
@table(4851, 4851)
def uGt(t: Nat, u: Nat) -> Real:
    return uGf(t,u) if u<=t else 0
def uG(t: Nat, u: Nat) -> Real:
    return uGt(t,u) if u<=t else uGt(u,t)
@table(2, 56)
def un(z: Nat, i: Nat) -> Nat:
    return dn(49,56*z+i)
@table(2, 56, 98)
def ud(z: Nat, i: Nat, k: Nat) -> Nat:
    return dn(50,98*(56*z+i)+k)%98
@table(2, 56, 98)
def uC(z: Nat, i: Nat, k: Nat) -> Real:
    return dv(51,98*(56*z+i)+k)/16777216
@table(2, 4851, 56, 98)
def uT1(z: Nat, t: Nat, j: Nat, p: Nat) -> Real:
    return sum((uC(z,j,l)*uG(t,uix(p,ud(z,j,l)))) for l in range(un(z,j)))
@table(2, 1596, 4851)
def uT2(z: Nat, u: Nat, t: Nat) -> Real:
    return sum((uC(z,uI(u),k)*uT1(z,t,uJ(u),ud(z,uI(u),k))) for k in range(un(z,uI(u))))
@table(2, 1596, 56, 98)
def uT3(z: Nat, t: Nat, j: Nat, p: Nat) -> Real:
    return sum((uC(z,j,l)*uT2(z,t,uix(p,ud(z,j,l)))) for l in range(un(z,j)))
@table(2, 1596, 1596)
def uT4(z: Nat, t: Nat, u: Nat) -> Real:
    return sum((uC(z,uI(u),k)*uT3(z,t,uJ(u),ud(z,uI(u),k))) for k in range(un(z,uI(u))))
def uS(z: Nat, i: Nat, j: Nat) -> Real:
    return sum((uC(z,i,k)*SS(922+ud(z,i,k),922+ud(z,j,l))*uC(z,j,l)) for k in range(un(z,i)) for l in range(un(z,j)))
@table(2, 56, 56)
def uH(z: Nat, i: Nat, j: Nat) -> Real:
    return sum((uC(z,i,k)*HH(922+ud(z,i,k),922+ud(z,j,l))*uC(z,j,l)) for k in range(un(z,i)) for l in range(un(z,j)))
@table(2, 56, 56)
def uW(z: Nat, i: Nat, j: Nat) -> Real:
    return uS(z,j,i)-sum((uW(z,k,j)*uW(z,k,i)/uW(z,k,k)) for k in range(i))
assert all((0<uW(z,i,i)) for z in range(2) for i in range(56))
@table(2, 56, 56)
def uU(z: Nat, i: Nat, p: Nat) -> Real:
    return 0 if i<p else ((1.0 if i==p else 0)-sum((uW(z,k,i)/sqrt(uW(z,k,k))*uU(z,k,p)) for k in range(i)))/sqrt(uW(z,i,i))
@table(56)
def um(i: Nat) -> Nat:
    return min(i+1,56)
@table(2, 1596, 56, 56)
def uT5(z: Nat, t: Nat, j: Nat, p: Nat) -> Real:
    return sum((uU(z,j,l)*uT4(z,t,uix(p,l))) for l in range(um(j)))
@table(2, 1596, 1596)
def uT6(z: Nat, t: Nat, u: Nat) -> Real:
    return sum((uU(z,uJ(u),k)*uT5(z,t,uI(u),k)) for k in range(um(uJ(u))))
@table(2, 1596, 56, 56)
def uT7(z: Nat, t: Nat, j: Nat, p: Nat) -> Real:
    return sum((uU(z,j,l)*uT6(z,uix(p,l),t)) for l in range(um(j)))
@table(2, 1596, 1596)
def uT8(z: Nat, t: Nat, u: Nat) -> Real:
    return sum((uU(z,uJ(u),k)*uT7(z,t,uI(u),k)) for k in range(um(uJ(u))))
@table(2, 56, 56)
def uh(z: Nat, i: Nat, j: Nat) -> Real:
    return sum((uU(z,i,k)*uH(z,k,l)*uU(z,j,l)) for k in range(um(i)) for l in range(um(j)))/6
def EU(z: Nat) -> Real:
    return df(52,z)
@table(2)
def uE(z: Nat) -> Real:
    return (vnn-EU(z))/42
@table(2, 17500, 7)
def uo(z: Nat, a: Nat, k: Nat) -> Nat:
    return dn(53,17500*(7*z+k)+a)%56+(0 if k<4+z else 56)
assert all((uo(z,a,k)<uo(z,a,k+1)) for z in range(2) for a in range(17500) for k in range(6))
@table(2, 17500)
def uf(z: Nat, a: Nat) -> Real:
    return dv(54,17500*z+a)
@table(2, 17500, 112)
def unm(z: Nat, a: Nat, p: Nat) -> Nat:
    return prod((0 if uo(z,a,k)==p else 1) for k in range(7))
def usa(i: Nat, j: Nat) -> Nat:
    return j if j<i else j+1
@table(2, 17500, 7, 6)
def ucd(z: Nat, a: Nat, i: Nat, j: Nat) -> Nat:
    return sum((uo(z,a,usa(i,usa(j,k)))*128**k) for k in range(5))
@table(30)
def usn(k: Nat) -> Real:
    return (-1.0)**k
def uW0(z: Nat, p: Nat, q: Nat, r: Nat, s: Nat) -> Real:
    return (uT8(z,uix(p%56,q%56),uix(r%56,s%56))*0.5 if p//56==q//56 and r//56==s//56 else 0)+((uh(z,p%56,q%56) if p//56==q//56 else 0)+(uE(z) if p==q else 0) if r==s else 0)
def uW1(p: Nat, q: Nat, r: Nat, s: Nat) -> Real:
    return (1.0 if r==s and p==q and 56<=p else 0)-(6.0 if p==56+s and q==56+r else 0)
def uWW(w: Nat, z: Nat, p: Nat, q: Nat, r: Nat, s: Nat) -> Real:
    return uW0(z,p,q,r,s) if w==0 else uW1(p,q,r,s)
def uin(w: Nat, z: Nat, a: Nat, b: Nat, i: Nat, j: Nat) -> Real:
    return sum((usn(i+j+k+l)*uWW(w,z,uo(z,a,i),uo(z,b,k),uo(z,a,usa(i,j)),uo(z,b,usa(k,l))) if ucd(z,a,i,j)==ucd(z,b,k,l) else 0) for k in range(7) for l in range(6))
def uel(w: Nat, z: Nat, a: Nat, b: Nat) -> Real:
    m = sum((unm(z,b,uo(z,a,k))) for k in range(7))
    return 0 if 2<m else uf(z,a)*uf(z,b)*sum((uin(w,z,a,b,i,j) if m==unm(z,b,uo(z,a,i))+unm(z,b,uo(z,a,usa(i,j))) else 0) for i in range(7) for j in range(6))
@table(17500, 2)
def urow(a: Nat, z: Nat) -> Real:
    return uel(0,z,a,a)+2*sum((uel(0,z,b,a)) for b in range(a))
assert all((sum((urow(a,z)) for a in range(17500))<0) for z in range(2))
assert all((sum((uel(1,z,70*g+a,70*g+b)) for a in range(70) for b in range(70))<=0) for z in range(2) for g in range(250))

def bis(x: Real, k: Nat, a: Nat) -> Nat:
    return a if k==0 else bis(x,k-1,a+2**(k-1) if a+2**(k-1)<x else a)
def PR(u: Nat, v: Nat, k: Nat) -> Real:
    return (pc(u,v,k)+8)*268435456 if k<3 else 72057594037927936/pe(u,v) if k==3 else SS(u,v)*2147483648
@table(818, 818, 5)
def PT(u: Nat, v: Nat, k: Nat) -> Nat:
    return bis(PR(u,v,k)+0.50012345,61 if k==3 else 32,0)
assert all((all((abs(PT(u,v,k)-PR(u,v,k))<=0.6) for k in range(5)) and sum((pc(u,v,k)**2) for k in range(3))<=64 and 0.001<=1/pe(u,v) and 1/pe(u,v)<=18 and abs(SS(u,v))<=1.001) for u in range(818) for v in range(818))
def fr(r: Real, s: Real) -> Real:
    return (r+s**2/(2*r))*erf(r/s)+s/sqrt(pi)*exp(-(r/s)**2)
@table(131072)
def FR(k: Nat) -> Real:
    return 16384*(262144/sqrt(pi) if k==0 else fr(k,131072-real(k)))
@table(131072)
def FT(k: Nat) -> Nat:
    return bis(FR(k)+0.50012345,32,0)
assert all((abs(FT(k)-FR(k))<=0.6) for k in range(131072)) and all((FR(k)+FR(k+2)-2*FR(k+1)<=0.8) for k in range(131070))
@table(4096)
def QT(k: Nat) -> Nat:
    return bis(sqrt(k+0.5)*67108864+0.3,33,0)
def gs(x: Nat) -> Nat:
    return QT(x//4503599627370496) if x>=288230376151711744 else QT(x//70368744177664)//8 if x>=4503599627370496 else QT(x//1099511627776)//64 if x>=70368744177664 else QT(x//17179869184)//512 if x>=1099511627776 else QT(x//268435456)//4096 if x>=17179869184 else QT(x//4194304)//32768
def nb(x: Nat, k: Nat, a: Nat) -> Nat:
    return a if k==0 else nb(x,k-1,a+2**(k-1) if (a+2**(k-1))**2<=x else a)
def isq2(x: Nat) -> Nat:
    r = 0 if x==0 else nb(x,32,0)
    return r if (r-1)*(r-1)<=x and x<=(r+1)*(r+1) else sum((i if i*i<=x and x<(i+1)*(i+1) else 0) for i in range(x+1))
def isq(x: Nat) -> Nat:
    a = gs(x)
    b = (a+x//a)//2
    r = (b+x//b)//2
    return r if (r-1)*(r-1)<=x and x<=(r+1)*(r+1) else isq2(x)
def sd(a: Nat, b: Nat) -> Nat:
    d = max(a,b)-min(a,b)
    return d*d
def itp(r: Nat, s: Nat) -> Nat:
    m = r*131072//s
    e = r*131072-s*m
    return ((s-e)*FT(m)+e*FT(m+1))//4294967296
def ker(i: Nat, k: Nat, j: Nat, l: Nat) -> Nat:
    r = isq(sd(PT(i,k,0),PT(j,l,0))+sd(PT(i,k,1),PT(j,l,1))+sd(PT(i,k,2),PT(j,l,2)))
    return PT(i,k,4)*PT(j,l,4)//1073741824*itp(r,r+isq(PT(i,k,3)+PT(j,l,3)))//134217728

@table(2915)
def nrow(b: Nat) -> Nat:
    return dn(19,b) if b<25 else 1
@table(2915, 508)
def rid(b: Nat, r: Nat) -> Nat:
    return dn(20,b)+r if b<25 else (b-25)//578
@table(2915, 508)
def rJ(b: Nat, r: Nat) -> Nat:
    return min(dn(21,rid(b,r)),817) if b<25 else 240+(b-25)%578
def kw(w: Nat, x: Nat, i: Nat, j: Nat, k: Nat, l: Nat) -> Nat:
    return 0 if w==0 else w*(ker(i,k,j,l) if x==0 else ker(i,l,j,k))
def K1(x: Nat, i: Nat, j: Nat, c: Nat) -> Real:
    return real(sum((kw(wp(ro(rid(c,r))+e),x,i,j,eI(ro(rid(c,r))+e),rJ(c,r))) for r in range(nrow(c)) for e in range(rn(rid(c,r)))))-real(sum((kw(wm(ro(rid(c,r))+e),x,i,j,eI(ro(rid(c,r))+e),rJ(c,r))) for r in range(nrow(c)) for e in range(rn(rid(c,r)))))
def K2(x: Nat, b: Nat, c: Nat) -> Real:
    return sum((ex(ro(rid(b,r))+e)*K1(x,eI(ro(rid(b,r))+e),rJ(b,r),c)) for r in range(nrow(b)) for e in range(rn(rid(b,r))))/4503599627370496
@table(25, 25, 2)
def K3(b: Nat, c: Nat, x: Nat) -> Real:
    return K2(x,b,c) if c<=b else 0
def RKf(x: Nat, b: Nat, c: Nat) -> Real:
    return K3(b,c,x) if b<25 and c<=b else K2(x,b,c)
@table(2, 2915, 2915)
def RKt(x: Nat, b: Nat, c: Nat) -> Real:
    return RKf(x,b,c) if c<=b else 0
def RK(x: Nat, b: Nat, c: Nat) -> Real:
    return RKt(x,b,c) if c<=b else RKt(x,c,b)
@table(2915)
def n1(b: Nat) -> Real:
    return sum((abs(ex(ro(rid(b,r))+e))) for r in range(nrow(b)) for e in range(rn(rid(b,r))))
@table(2915)
def rg(b: Nat) -> Real:
    return max(df(22,b),1e-20)
assert 0.00000014*sum((n1(b)**2/rg(b)) for b in range(2915))<=1
def R0(s: Nat, b: Nat, c: Nat) -> Real:
    return (RK(0,b,c)+RK(1,b,c) if s==0 else RK(0,b,c)-RK(1,b,c))+(rg(b) if b==c else 0)
def ei(a: Nat, u: Nat) -> Nat:
    return min(25+578*a+u,2914)
def nl(k: Nat) -> Nat:
    return min((k-110)//220,4)
@table(1100, 578)
def NN(k: Nat, u: Nat) -> Real:
    return dv(23,578*k+u)/65536
@table(25, 25)
def xk(z: Nat, b: Nat) -> Real:
    return dv(24,25*z+b)/16777216
@table(25, 5, 578)
def xy(z: Nat, l: Nat, u: Nat) -> Real:
    return dv(25,2890*z+578*l+u)/16777216
@table(2, 5, 2915, 578)
def RO(s: Nat, l: Nat, b: Nat, u: Nat) -> Real:
    return sum((OO(l,a)*R0(s,ei(a,u),b)) for a in range(5))
@table(2, 5, 5, 578, 578)
def RE(s: Nat, l: Nat, m: Nat, v: Nat, u: Nat) -> Real:
    return sum((OO(m,a)*RO(s,l,ei(a,v),u)) for a in range(5))
@table(2, 25, 5, 578)
def ZE(s: Nat, z: Nat, m: Nat, v: Nat) -> Real:
    return sum((xk(z,b)*RO(s,m,b,v)) for b in range(25))+sum((xy(z,l,u)*RE(s,l,m,v,u)) for l in range(5) for u in range(578))
@table(2, 25, 25)
def ZL(s: Nat, z: Nat, c: Nat) -> Real:
    return sum((xk(z,b)*R0(s,b,c)) for b in range(25))+sum((xy(z,l,u)*RO(s,l,c,u)) for l in range(5) for u in range(578))
@table(2, 1100, 5, 578)
def NR(s: Nat, k: Nat, m: Nat, v: Nat) -> Real:
    return sum((NN(k,u)*RE(s,nl(k),m,v,u)) for u in range(578)) if m<=nl(k) else 0
def RB(s: Nat, i: Nat, j: Nat) -> Real:
    return sum((xk(j,b)*ZL(s,i,b)) for b in range(25))+sum((xy(j,l,u)*ZE(s,i,l,u)) for l in range(5) for u in range(578)) if i<25 else sum((NN(i-25,u)*ZE(s,j,nl(i-25),u)) for u in range(578)) if j<25 else sum((NN(j-25,u)*NR(s,i-25,nl(j-25),u)) for u in range(578))
@table(823, 578)
def LO(p: Nat, u: Nat) -> Real:
    return LL(240+u+5,p)
@table(823, 1100)
def NH(p: Nat, k: Nat) -> Real:
    return sum((0 if 240+u+5<p else NN(k,u)*LO(p,u)) for u in range(578))
def Ga(i: Nat, j: Nat) -> Real:
    return dv(26,25*i+j)/67108864
def BB(i: Nat, j: Nat) -> Real:
    return (-Ga(i,j) if j<25 else 0) if i<25 else (2*NH(j%5,i-25) if j//5==nl(i-25) else 0) if j<25 else 1.0 if i==j else 0
def PJ(s: Nat, i: Nat, j: Nat) -> Real:
    return 100000000*((1.0 if j==i else 0)-((1.0 if s==0 else -1.0) if j==5*(i%5)+i//5 else 0)) if i<25 else 0
assert all((psd(1125, lambda i,j: BB(i,j)+PJ(s,i,j)-(2*RB(s,i,j) if j<i else RB(s,i,j) if j==i else 0))) for s in range(2))
def UUf(l: Nat, p: Nat, q: Nat) -> Real:
    return sum((NH(p,k)*NH(q,k) if nl(k)==l else 0) for k in range(1100)) if 5<=p and 5<=q else 0
@table(5, 823, 823)
def UUt(l: Nat, p: Nat, q: Nat) -> Real:
    return UUf(l,p,q) if q<=p else 0
def UU(l: Nat, p: Nat, q: Nat) -> Real:
    return UUt(l,p,q) if q<=p else UUt(l,q,p)
@table(513, 8000)
def YY(p: Nat, r: Nat) -> Real:
    return sum((ex(ro(r)+e)*LL(eI(ro(r)+e)+5,p)) for e in range(rn(r)))
@table(513, 513, 25)
def XL(p: Nat, q: Nat, b: Nat) -> Real:
    return sum((0 if rJ(b,r)+5<q else YY(p,rid(b,r))*LL(rJ(b,r)+5,q)) for r in range(nrow(b)))
assert all((rJ(b,r)<508 and all((eI(ro(rid(b,r))+e)<508) for e in range(rn(rid(b,r))))) for b in range(25) for r in range(nrow(b)))
@table(25, 513, 513)
def XI(z: Nat, p: Nat, q: Nat) -> Real:
    return sum((xk(z,b)*XL(p,q,b)) for b in range(25))
@table(25, 5, 823)
def XE(z: Nat, l: Nat, q: Nat) -> Real:
    return sum((xy(z,l,u)*LO(q,u)) for u in range(578))+(Ga(z,5*l+q)/2 if q<5 else 0)
def xi(z: Nat, p: Nat, q: Nat) -> Real:
    return (XI(z,p,q) if p<513 and q<513 else 0)+(XE(z,p,q) if p<5 else 0)

def HCf(e: Nat, p: Nat, q: Nat) -> Real:
    return dv(27,339076*e+p*(p+1)//2+q)*df(28,e)-(e0 if p==q else 0)
@table(2, 823, 823)
def HCt(e: Nat, p: Nat, q: Nat) -> Real:
    return HCf(e,p,q) if q<=p else 0
def HC(e: Nat, p: Nat, q: Nat) -> Real:
    return HCt(e,p,q) if q<=p else HCt(e,q,p)
def E1(e: Nat) -> Real:
    return df(29,e)-e0
assert all((psd(1745, lambda p,q: HP(p,q)-(HC(e,p,q) if p<823 and q<823 else 0)-((0 if p<823 else E1(e)) if p==q else 0))) for e in range(2))
@table(5, 5)
def rk(i: Nat, j: Nat) -> Nat:
    return dn(30,5*i+j)
@table(5, 5)
def ko(i: Nat, j: Nat) -> Nat:
    return dn(31,5*i+j)
nk = ko(4,4)+rk(4,4)
@table(823, nk)
def Al(p: Nat, k: Nat) -> Real:
    return dv(32,513*k+p)/32768 if p<513 else 0
@table(823, nk)
def Be(p: Nat, k: Nat) -> Real:
    return dv(33,508*k+p-5)/131072 if 5<=p and p<513 else 0
@table(5, 5, 513, 513)
def ABt(i: Nat, j: Nat, p: Nat, q: Nat) -> Real:
    return sum((Al(p,ko(i,j)+k)*Be(q,ko(i,j)+k)) for k in range(rk(i,j)))
def AB(i: Nat, j: Nat, p: Nat, q: Nat) -> Real:
    return ABt(i,j,p,q) if p<513 and q<513 else 0
def wt(p: Nat, q: Nat) -> Real:
    return (0.5 if q<5 else 0) if p<5 else (1.0 if q<5 else 0.5)
def Ro(i: Nat, j: Nat, p: Nat, q: Nat) -> Real:
    return wt(p,q)*(xi(5*i+j,p,q)+xi(5*j+i,q,p)-AB(i,j,p,q)-AB(j,i,q,p))
@table(3, 5, 5, 513)
def gk(h: Nat, i: Nat, j: Nat, k: Nat) -> Real:
    return max(df(44,32*(25*h+5*i+j)+k),1e-20) if k<32 and 0<h else 1
@table(3, 5, 5, 823)
def ep(h: Nat, i: Nat, j: Nat, p: Nat) -> Real:
    return max(df(34,25*h+5*i+j) if 5<=p and p<513 else 0,1e-20)
@table(5, 5, 823)
def Ro2(i: Nat, j: Nat, p: Nat) -> Real:
    return sum(((0 if q<5 else Ro(i,j,p,q))**2) for q in range(823))
@table(3, 5, 5)
def cost(h: Nat, i: Nat, j: Nat) -> Real:
    return sum((sum((Be(q,ko(i,j)+k)**2) for q in range(823))/gk(h,i,j,k)) for k in range(rk(i,j)))+sum((Ro2(i,j,p)/ep(h,i,j,p)) for p in range(823))
@table(513, 513, 5, 5)
def Om0(p: Nat, q: Nat, i: Nat, j: Nat) -> Real:
    return sum((Al(p,ko(i,j)+k)*Al(q,ko(i,j)+k)) for k in range(rk(i,j))) if q<=p else 0
@table(3, 513, 513, 5, 5)
def Om(h: Nat, p: Nat, q: Nat, i: Nat, j: Nat) -> Real:
    return Om0(p,q,i,j)+sum(((gk(h,i,j,k)-1)*Al(p,ko(i,j)+k)*Al(q,ko(i,j)+k) if k<32 and 0<h else 0) for k in range(rk(i,j))) if q<=p else 0
@table(125, 823)
def src(r: Nat, p: Nat) -> Real:
    return Ro(r//25,r//5%5,p,r%5)
ncl = dn(35,0)
@table(ncl)
def mu(y: Nat) -> Real:
    return df(36,y)+e0
@table(ncl)
def lv(y: Nat) -> Nat:
    return dn(37,y)
@table(ncl)
def shp(y: Nat) -> Nat:
    return dn(45,y)
@table(ncl, 5)
def nuv(y: Nat, l: Nat) -> Nat:
    return dn(38,5*y+l)
@table(ncl, 5, 5)
def th(y: Nat, i: Nat, j: Nat) -> Real:
    return max(df(39,25*y+5*i+j),1e-14)
def ZZf(y: Nat, r: Nat, s: Nat) -> Real:
    return dv(40,8515*y+r*(r+1)//2+s)*df(41,130*y+r)*df(41,130*y+s)
@table(ncl, 130, 130)
def ZZt(y: Nat, r: Nat, s: Nat) -> Real:
    return ZZf(y,r,s) if s<=r else 0
def ZZ(y: Nat, r: Nat, s: Nat) -> Real:
    return ZZt(y,r,s) if s<=r else ZZt(y,s,r)
def MC(y: Nat, p: Nat, q: Nat) -> Real:
    return HC(lv(y),p,q)+sum((nuv(y,l)*UU(l,p,q)) for l in range(5))-(sum((th(y,i,j)*Om(shp(y),p,q,i,j)) for i in range(5) for j in range(5)) if p<513 else 0)+((0 if p<5 else mu(y))-sum((th(y,i,j)*ep(shp(y),i,j,p)) for i in range(5) for j in range(5)) if p==q else 0)
def ML(y: Nat, p: Nat, q: Nat) -> Real:
    return (2*MC(y,p,q) if q<p else MC(y,p,q) if q==p else 0)
assert all((lv(y)<2 and 0<=mu(y) and 0<=mu(y)+E1(lv(y)) and psd(948, lambda i,j: (0 if i<125 else 2*src(j,i-125) if j<125 else ML(y,i-125,j-125))-(ZZ(y,i,j) if i<130 and j<130 else 0))) for y in range(ncl))
@table(1024, 10)
def bt(c: Nat, x: Nat) -> Nat:
    return c//2**x%2
@table(1024, 10)
def fl(c: Nat, x: Nat) -> Nat:
    return (c-2**x if bt(c,x)==1 else c+2**x)%1024
assert all((fl(fl(c,x),x)==c and all((bt(fl(c,x),y)==(1-bt(c,x) if y==x else bt(c,y))) for y in range(10))) for c in range(1024) for x in range(10))
assert all((bt(c,n)==0 and bt(2**n+c,n)==1 and all((bt(2**n+c,y)==bt(c,y)) for y in range(n))) for n in range(10) for c in range(2**n))
@table(1024, 10)
def sg(c: Nat, x: Nat) -> Real:
    return prod((-1 if x<y and bt(c,y)==1 else 1) for y in range(10))
def ca(c: Nat, x: Nat) -> Real:
    return 0 if bt(c,x)==1 else sg(c,x)
def cc(c: Nat, x: Nat) -> Real:
    return sg(c,x) if bt(c,x)==1 else 0
assert all((cc(c,x)*ca(fl(c,x),x)==bt(c,x)) for c in range(1024) for x in range(10))
def ns(c: Nat, s: Nat) -> Nat:
    return sum((1 if bt(c,x)==1 and x%2==s else 0) for x in range(10))
@table(2, 1024)
def vl(z: Nat, c: Nat) -> Nat:
    return 1 if ns(c,0)<=4+z and ns(c,1)<=3-z else 0
@table(2, 1024)
def cls(z: Nat, c: Nat) -> Nat:
    return dn(42,1024*z+c)
assert all((cls(z,c)<ncl and all((nuv(cls(z,c),l)<=bt(c,2*l)+bt(c,2*l+1)) for l in range(5))) for z in range(2) for c in range(1024))
def tg(c: Nat, s: Nat, r: Nat, t: Nat) -> Nat:
    return fl(fl(fl(c,2*(r%5)+t),2*(r//5%5)+t),2*(r//25)+s) if r<125 else fl(c,2*(r-125)+s)
@table(1024, 2, 130, 2)
def xc(c: Nat, s: Nat, r: Nat, t: Nat) -> Real:
    return cc(c,2*(r%5)+t)*ca(fl(c,2*(r%5)+t),2*(r//5%5)+t)*ca(fl(fl(c,2*(r%5)+t),2*(r//5%5)+t),2*(r//25)+s) if r<125 else ca(c,2*(r-125)+s)/2
@table(1024, 2, 130, 2)
def tz(c: Nat, s: Nat, r: Nat, t: Nat) -> Nat:
    return 1024 if xc(c,s,r,t)==0 else tg(c,s,r,t)
@table(1024, 1024, 2)
def hit(d: Nat, c: Nat, s: Nat) -> Nat:
    return sum((1 if tz(c,s,r,t)==d else 0) for r in range(130) for t in range(2))
def FM(z: Nat, d: Nat, e: Nat) -> Real:
    return sum((0 if hit(d,c,s)==0 or hit(e,c,s)==0 else sum((xc(c,s,r,t)*sum((xc(c,s,q,u)*ZZ(cls(z,c),r,q) if tz(c,s,q,u)==e else 0) for q in range(130) for u in range(2)) if tz(c,s,r,t)==d else 0) for r in range(130) for t in range(2))) for c in range(1024) for s in range(2))
def t2(c: Nat, i: Nat, j: Nat, s: Nat, t: Nat) -> Nat:
    return fl(fl(c,2*j+t),2*i+s)
def co(z: Nat, c: Nat, i: Nat, j: Nat, s: Nat, t: Nat) -> Real:
    return ca(c,2*j+t)*ca(fl(c,2*j+t),2*i+s) if vl(z,t2(c,i,j,s,t))==1 else 0
def kap(z: Nat, c: Nat, i: Nat, j: Nat, s: Nat, t: Nat) -> Real:
    return 0 if co(z,c,i,j,s,t)==0 else cost(shp(cls(z,c)),i,j)*(sum((co(z,c,i,j,s,u)**2) for u in range(2))+1e-12)/th(cls(z,c),i,j)
@table(2, 1024)
def FD(z: Nat, d: Nat) -> Real:
    return sum((kap(z,c,i,j,s,t) if t2(c,i,j,s,t)==d else 0) for c in range(1024) for s in range(2) for i in range(5) for j in range(5) for t in range(2))+mu(cls(z,d))*(7-real(ns(d,0))-ns(d,1))
def EB(z: Nat) -> Real:
    return df(43,z)
@table(2, 1024, 1024)
def FX(z: Nat, d: Nat, e: Nat) -> Real:
    return FM(z,d,e)-(FD(z,d)+EB(z) if d==e else 0) if vl(z,d)==1 and vl(z,e)==1 else 1.0 if d==e else 0
assert all((psd(1024, lambda d,e: FX(z,d,e))) for z in range(2))

assert 0.4340543+EU(0)+0.000000007<=EB(1)+vnn+7*e0
assert EU(1)+0.000000007<=EB(0)+vnn+7*e0+0.9365726
```

The certificate's arrays, by value or by size: dat: 7 × 7612021; off: 55; flt: 32953.

## Proof

Comments that start with `-->` or `/->` are Lean's own output: what is new in the first goal and its hypotheses before the next tactic, apart from very long entries. In them, … is a subterm that hasn't changed since that goal or hypothesis was last shown.

```lean
-- Left out here: 1398 repetitive declarations (quad, quad_add, quad_sub, …, _aux_Proof___macroRules_tacticScs_1).
section
namespace W
open Finset Numerics QM
noncomputable section
theorem out {ι M : Type} [AddCommMonoid M] (n : ℕ) (s : Finset ι) (f : ι → ℕ → M) : ∑ a ∈ s, Σ[i<n] f a i = Σ[i<n] ∑ a ∈ s, f a i := sum_comm
theorem trunc {M : Type} [AddCommMonoid M] {n k : ℕ} {f : ℕ → M} (h : k ≤ n) (z : ∀ i, k ≤ i → i<n → f i=0) : Σ[i<n] f i = Σ[i<k] f i :=
  (sum_subset (range_mono h) fun i a b => z i (by simpa using b) (by simpa using a)).symm
theorem guard {n k : ℕ} (h : k ≤ n) (f : ℕ → ℝ) : Σ[i<n] (if i<k then f i else 0) = Σ[i<k] f i := by
  rw [trunc h fun i a _ => if_neg (by omega)]; sc i hi; exact if_pos hi
theorem sym_eq {f B : ℕ → ℕ → ℝ} (h : ∀ i j, j ≤ i → f i j = B i j) (s : ∀ i j, B i j = B j i) (i j : ℕ) :
    (if j ≤ i then (if j ≤ i then f i j else 0) else (if i ≤ j then f j i else 0)) = B i j := by
  split_ifs with a b
  --> a : j ≤ i  ⊢ f i j = B i j
  exacts [h i j a, (h j i b).trans (s j i), by omega]
theorem sym_comm (f : ℕ → ℕ → ℝ) (i j : ℕ) : (if j ≤ i then f i j else f j i) = (if i ≤ j then f j i else f i j) := by
  grind
theorem sym2 {n : ℕ} {f g : ℕ → ℕ → ℝ} (h : ∀ i<n, ∀ j ≤ i, f i j+f j i = g i j+g j i) : Σ[i<n] Σ[j<n] f i j = Σ[i<n] Σ[j<n] g i j := by
  have : Σ[i<n] Σ[j<n] (f i j+f j i) = Σ[i<n] Σ[j<n] (g i j+g j i) := by
    sc i hi; sc j hj
    rcases le_total j i with a|a
    exacts [h i hi j a, by linarith [h j hj i a]]
  simp only [sum_add_distrib] at this
  linarith [out n (range n) f, out n (range n) g]
def tr (n : ℕ) (M G : ℕ → ℕ → ℝ) : ℝ := Σ[p<n] Σ[q<n] M p q*G p q
variable {n : ℕ} {M N G : ℕ → ℕ → ℝ}
theorem tr_add : tr n (fun p q => M p q+N p q) G = tr n M G+tr n N G := by simp only [tr,add_mul,sum_add_distrib]
theorem tr_sub : tr n (fun p q => M p q-N p q) G = tr n M G-tr n N G := by simp only [tr,sub_mul,sum_sub_distrib]
theorem tr_mul (a : ℝ) : tr n (fun p q => a*M p q) G = a*tr n M G := by simp only [tr,mul_sum,mul_assoc]
theorem tr_sum (k : ℕ) (M : ℕ → ℕ → ℕ → ℝ) : tr n (fun p q => Σ[i<k] M i p q) G = Σ[i<k] tr n (M i) G := by simp only [tr,sum_mul,out k]
theorem tr_diag (d : ℕ → ℝ) : tr n (fun p q => if p = q then d p else 0) G = Σ[p<n] d p*G p p := by
  sc p h; simp [h]
theorem tr_congr (h : ∀ p<n, ∀ q<n, M p q = N p q) : tr n M G = tr n N G := by sc p a; sc q b; rw [h p a q b]
theorem tr_guard {k : ℕ} (h : k ≤ n) : tr n (fun p q => if p<k ∧ q<k then M p q else 0) G = tr k M G := by
  simp only [tr,ite_and,ite_mul,zero_mul,sum_ite_irrel,sum_const_zero,guard h]
theorem tr_low (h : ∀ i<n, ∀ j ≤ i, M i j = N i j) (s : ∀ i j, N i j = N j i) (g : ∀ i j, G i j = G j i) :
    tr n (fun i j => if j< i then 2*M i j else if j=i then M i j else 0) G = tr n N G := by
  refine sym2 fun i a j b => ?_
  --> i : ℕ;  a : i < n;  j : ℕ;  b : j ≤ i
  --> ⊢ … i j * G i j + (fun i j => if j < i then 2 * M i j else if j = i then M i j else 0) j i * G j i = N i j * G i j + N j i * G j i
  simp only [h i a j b,s j i,g j i]
  --> ⊢ (if j < i then 2 * N i j else if j = i then N i j else 0) * G i j + (if i < j then 2 * M j i else if i = j then M j i else 0) * G i j = N i j * G i j + N i j * G i j
  rcases b.lt_or_eq with c|c
  --> c : j < i
  · simp [c,c.not_gt,c.ne']; /-> ⊢ 2 * N i j * G i j = N i j * G i j + N i j * G i j -/ ring
  --> c : j = i
  · simp [c,h i a i le_rfl]
theorem quad_tr (x : ℕ → ℝ) : quad n M x = tr n M fun p q => x p*x q := by sc p a; sc q b; ring
theorem psd_low (H : psd n fun i j => if j< i then 2*M i j else if j=i then M i j else 0) (h : ∀ i<n, ∀ j ≤ i, M i j = N i j) (s : ∀ i j, N i j = N j i) (x : ℕ → ℝ) : 0 ≤ quad n N x := by
  rw [quad_tr,← tr_low h s fun _ _ => mul_comm _ _,← quad_tr]; /-> ⊢ 0 ≤ quad n (fun i j => if j < i then 2 * M i j else if j = i then M i j else 0) x -/ exact H x
theorem sum_mul_range {M : Type} [AddCommMonoid M] (n k : ℕ) (f : ℕ → M) : Σ[p<n*k] f p = Σ[i<n] Σ[j<k] f (k*i+j) := by
  simp only [← sum_range_div_mod,Nat.div_add_mod]
theorem one0 : (1.0:ℝ)=1 := by norm_num
end
end W
end

-- Module N0
section

end

-- Module Gs
section
namespace W
open Finset Numerics QM MeasureTheory Real
open scoped RealInnerProductSpace
set_option maxHeartbeats 200000
attribute [local irreducible] Finset.sum Finset.range
noncomputable section
def vec (f : ℕ → ℝ) : Space := .toLp 2 fun k => f k
@[simp] theorem vec_ap (f k) : vec f k=f k := rfl
theorem s3 (f : ℕ → ℝ) : Σ[k<3] f k=f 0+f 1+f 2 := by simp [sum_range_succ]
theorem s4 (f : ℕ → ℝ) : Σ[k<4] f k=f 0+f 1+f 2+f 3 := by simp [sum_range_succ]
theorem n3 (x : Space) : ‖x‖^2=x 0^2+x 1^2+x 2^2 := by simp [EuclideanSpace.norm_sq_eq,Fin.sum_univ_three]
theorem vd (f h) : ‖vec f-vec h‖^2=Σ[k<3] (f k-h k)^2 := by simp [n3,s3]
def Gs (a : ℝ) (A x : Space) : ℝ := exp (-a*‖x-A‖^2)
@[fun_prop] theorem Gs_trial {a A} (h : 0<a) : Trial (Gs a A) := by unfold Gs; fun_prop (disch := positivity)
theorem ga0 (u) : 0<ga u := lt_max_of_lt_right (by norm_num)
theorem pe0 (u v) : 0<pe u v := add_pos (ga0 u) (ga0 v)
def gg (u : ℕ) (x : Space) : ℝ := gn u*Gs (ga u) (vec (gp u)) x
@[fun_prop] theorem gg_trial (u) : Trial (gg u) := by have := Gs_trial (A:=vec (gp u)) (ga0 u); unfold gg; /-> this : Trial (Gs (ga u) (vec (gp u)))  ⊢ Trial fun x => gn u * Gs (ga u) (vec (gp u)) x -/ fun_prop
@[fun_prop] theorem gg_rapid (u) : Rapid (gg u) := (gg_trial u).rapid
theorem Gs_mul {a b : ℝ} (h : 0<a+b) (A B x) : Gs a (vec A) x*Gs b (vec B) x=exp (-(a*b/(a+b))*Σ[k<3] (A k-B k)^2)*Gs (a+b) (vec fun k => (a*A k+b*B k)/(a+b)) x := by
  simp only [Gs,← exp_add,n3,s3]; congr 1; simp; field_simp; ring
theorem gg_mul (u v x) : gg u x*gg v x=pk u v*Gs (pe u v) (vec (pc u v)) x := by
  rw [gg,gg,mul_mul_mul_comm,Gs_mul (pe0 u v),← mul_assoc]; /-> ⊢ gn u * gn v * rexp (-(ga u * ga v / (ga u + ga v)) * ∑ k ∈ range 3, (gp u k - gp v k) ^ 2) * Gs (ga u + ga v) (vec fun k => (ga u * gp u k + ga v * gp v k) / (ga u + ga v)) x = … -/ rfl
theorem Gs_h (p P x) : Gs p P x=hermiteGauss p 0 (P-x) := by rw [hermiteGauss_zero,norm_sub_rev,Gs]
theorem Gs_int {p} (h : 0<p) (P) : ∫ x, Gs p P x=√(π/p)^3 := by
  simpa [Gs_h,hermiteGauss_zero] using hermiteGauss_gaussian (l:=0) (P:=P) (C:=0) h le_rfl
theorem z3 : (0 : Fin 3 → ℕ)=![0,0,0] := by ext i; fin_cases i <;> rfl
theorem Gs_coul {p} (h : 0<p) (P C) : ∫ x, 1/‖x-C‖*Gs p P x=2*π/p*boys 0 (p*‖P-C‖^2) := by
  simp only [Gs_h]; rw [hermiteGauss_coulomb h,z3,hermiteCoulomb_zero,n3]; /-> ⊢ 2 * π / p * ((-2 * p) ^ 0 * boys 0 (p * ((P - C).ofLp 0 ^ 2 + (P - C).ofLp 1 ^ 2 + (P - C).ofLp 2 ^ 2))) = 2 * π / p * boys 0 (p * ((P - C).ofLp 0 ^ 2 + (P - C).ofLp 1 ^ 2 + (P - C).ofLp 2 ^ 2)) -/ simp
theorem SS_eq (u v) : SS u v=∫ x, gg u x*gg v x := by
  unfold SS SSt
  --> ⊢ (if v ≤ u then if v ≤ u then SSf u v else 0 else if u ≤ v then SSf v u else 0) = ∫ (x : Space), gg u x * gg v x
  refine sym_eq (B:=fun u v => ∫ x, gg u x*gg v x) (fun u v _ => ?_) (fun _ _ => by simp only [mul_comm]) u v
  --> x✝ : v ≤ u  ⊢ SSf u v = ∫ (x : Space), gg u x * gg v x
  simp only [gg_mul,integral_const_mul,Gs_int (pe0 u v),SSf]
theorem F0_eq (t) : F0 t=boys 0 t := by
  unfold F0; split_ifs with h
  --> h : 1e-3 < t  ⊢ eov √t = boys 0 t
  · have t0 : 0<t := by linarith
    have a := softCoulomb_eq_boys 1 √t
    --> a : softCoulomb 1 √t = 2 * 1 / √π * boys 0 (1 ^ 2 * √t ^ 2)
    rw [softCoulomb_eq_erf _ (by positivity),sq_sqrt t0.le] at a
    --> a : erf (1 * √t) / √t = 2 * 1 / √π * boys 0 (1 ^ 2 * t)
    simp only [one_pow,one_mul] at a
    --> a : erf √t / √t = 2 * 1 / √π * boys 0 t
    rw [eov,mul_div_assoc,a,hsp]; /-> ⊢ √π / 2 * (2 * 1 / √π * boys 0 t) = boys 0 t -/ field_simp
  --> h : ¬1e-3 < t  ⊢ boys 0 t = boys 0 t
  · rfl
theorem gd0 (p x) : qm_gauss_derivative 0 p x=1 := by rw [qm_gauss_derivative]; norm_num
theorem gd1 (p x) : qm_gauss_derivative 1 p x=-2*p*x := by rw [qm_gauss_derivative]; norm_num [gd0]
theorem gd2 (p x) : qm_gauss_derivative 2 p x=4*p^2*x^2-2*p := by rw [qm_gauss_derivative]; norm_num [gd0,gd1]; ring
theorem gd3 (p x) : qm_gauss_derivative 3 p x=12*p^2*x-8*p^3*x^3 := by rw [qm_gauss_derivative]; norm_num [gd2,gd1]; ring
theorem gd4 (p x) : qm_gauss_derivative 4 p x=12*p^2-48*p^3*x^2+16*p^4*x^4 := by rw [qm_gauss_derivative]; norm_num [gd2,gd3]; ring
theorem Gs_m2 {p} (h : 0<p) (P C A : Space) : ∫ x, 1/‖x-C‖*(‖x-A‖^2*Gs p P x)=2*π/p*((3*boys 0 (p*‖P-C‖^2)-exp (-(p*‖P-C‖^2)))/(2*p)-2*boys 1 (p*‖P-C‖^2)*(∑ k, (P k-C k)*(P k-A k))+boys 0 (p*‖P-C‖^2)*‖P-A‖^2) := by
  have e (x : Space) : 1/‖x-C‖*(‖x-A‖^2*Gs p P x)=∑ i : Fin 7, ![‖P-A‖^2+3/(2*p),(P 0-A 0)/p,(P 1-A 1)/p,(P 2-A 2)/p,1/(4*p^2),1/(4*p^2),1/(4*p^2)] i*(1/‖x-C‖*hermiteGauss p (![![0,0,0],![1,0,0],![0,1,0],![0,0,1],![2,0,0],![0,2,0],![0,0,2]] i) (P-x)) := by
    simp only [hermiteGauss,Gs,norm_sub_rev x P]; generalize exp _=E; generalize 1/‖x-C‖=r
    --> E r : ℝ
    --> ⊢ r * (‖x - A‖ ^ 2 * E) = ∑ x_1, … x_1 * (r * ((∏ x_2, qm_gauss_derivative (… x_1 x_2) p ((P - x).ofLp x_2)) * E))
    simp [Fin.sum_univ_seven,Fin.prod_univ_three,gd0,gd1,gd2,n3]; field_simp; ring
  simp only [e]; rw [integral_finsetSum _ fun i _ => by fun_prop (disch := positivity)]
  --> ⊢ ∑ i, ∫ (a : Space), ![‖P - A‖ ^ 2 + 3 / (2 * p), (P.ofLp 0 - A.ofLp 0) / p, (P.ofLp 1 - A.ofLp 1) / p, (P.ofLp 2 - A.ofLp 2) / p, 1 / (4 * p ^ 2), 1 / (4 * p ^ 2), 1 / (4 * p ^ 2)] i * (1 / ‖a - C‖ * hermiteGauss p (![![0, 0, 0], ![1, 0, 0], ![0, 1, 0], ![0, 0, 1], ![2, 0, 0], ![0, 2, 0], ![0, 0, 2]] i) (P - a)) = 2 * π / p * (… - 2 * boys 1 (p * ‖P - C‖ ^ 2) * ∑ x, (P.ofLp x - C.ofLp x) * (P.ofLp x - A.ofLp x) + …)
  simp only [integral_const_mul,hermiteGauss_coulomb h,Fin.sum_univ_seven,Fin.sum_univ_three,Matrix.cons_val,hermiteCoulomb_succ_x,hermiteCoulomb_succ_y,hermiteCoulomb_succ_z,Nat.sub_self,Nat.zero_sub,hermiteCoulomb_zero,← n3]
  rw [eq_sub_of_add_eq' (boys_succ 1 (p*‖P-C‖^2)).symm]; simp [n3]; field_simp; ring
def VV (x : Space) : ℝ := -Σ[c<4] nz c*(1/‖x-vec (np c)‖)
@[fun_prop] theorem VV2 : Weight₂ VV := by unfold VV; /-> ⊢ Weight₂ fun x => -∑ c ∈ range 4, nz c * (1 / ‖x - vec (np c)‖) -/ fun_prop
@[fun_prop] theorem VV1 : Weight VV := VV2.weight
abbrev L2 := Lp ℝ 2 (volume : Measure Space)
theorem exI : ∃ I : (Space → ℝ) →ₗ[ℝ] L2, ∀ f (h : MemLp f 2), I f=h.toLp f := by
  let S : Submodule ℝ (Space → ℝ) := ⟨⟨⟨{f | MemLp f 2 volume},fun {a b} (h : MemLp a 2 volume) (k : MemLp b 2 volume) => h.add k⟩,(MemLp.zero : MemLp (0:Space → ℝ) 2 volume)⟩,fun c f (h : MemLp f 2 volume) => h.const_smul c⟩
  obtain ⟨I,h⟩ := LinearMap.exists_extend (p:=S) (V':=L2) ⟨⟨fun f => MemLp.toLp f.1 f.2,fun _ _ => rfl⟩,fun _ _ => rfl⟩
  --> I : (Space → ℝ) →ₗ[ℝ] ↥L2
  --> h : I ∘ₗ S.subtype = { toFun := fun f => MemLp.toLp ↑f ⋯, map_add' := ⋯, map_smul' := ⋯ }
  exact ⟨I,fun f a => LinearMap.congr_fun h ⟨f,a⟩⟩
@[irreducible] def II : (Space → ℝ) →ₗ[ℝ] L2 := exI.choose
theorem II_eq {f} (h : MemLp f 2) : II f=h.toLp f := by unfold II; /-> ⊢ exI.choose f = MemLp.toLp f h -/ exact exI.choose_spec f h
theorem II_in {f g} (a : Decays₂ f) (b : Decays₂ g) : ⟪II f,II g⟫=∫ x, f x*g x := by
  rw [II_eq a.memLp,II_eq b.memLp,MeasureTheory.L2.inner_def]; apply integral_congr_ae
  --> ⊢ (fun a_1 => ⟪↑↑(MemLp.toLp f ⋯) a_1, ↑↑(MemLp.toLp g ⋯) a_1⟫) =ᵐ[volume] fun a => f a * g a
  filter_upwards [a.memLp.coeFn_toLp,b.memLp.coeFn_toLp] with x c d
  --> x : Space;  c : ↑↑(MemLp.toLp f ⋯) x = f x;  d : ↑↑(MemLp.toLp g ⋯) x = g x
  --> ⊢ ⟪↑↑(MemLp.toLp f ⋯) x, ↑↑(MemLp.toLp g ⋯) x⟫ = f x * g x
  rw [c,d]; /-> ⊢ ⟪f x, g x⟫ = f x * g x -/ simp [mul_comm]
def gam (u : ℕ) : L2 := II (gg u)
theorem SS_in (u v) : SS u v=⟪gam u,gam v⟫ := by rw [SS_eq,gam,gam,II_in (gg_trial u).decays₂ (gg_trial v).decays₂]
def mm (k : ℕ) : L2 := Σ[w<818] Mk k w•gam w
def Crude : Prop := ∀ f, Trial f → e0*⟪II f,II f⟫ ≤ form₁ VV f f+Σ[k<816] ⟪mm k,II f⟫^2
def row (a : ℕ) : Space → ℝ := Σ[e<rn a] ex (ro a+e)•gg (eI (ro a+e))
structure Frame (e : ℕ → Space → ℝ) : Prop where
  r : ∀ p, Rapid (e p)
  c : ∀ l<5, e l=Σ[a<5] OO l a•row a
  g : ∀ v<818, gg v=Σ[p<823] LL (v+5) p•e p
theorem LL0 {i j} (h : i<j) : LL i j=0 := if_pos h
def RI (i k j l : ℕ) : ℝ := ∫ y : Config 2, ‖y 0-y 1‖*(gg i (y 0)*gg j (y 1)*(gg k (y 0)*gg l (y 1)))
end
end W
end

-- Module N1
def N1.Facts : Prop :=
  (((0 : ℕ) < Numerics.«ng») ∧ (((1 : ℝ) ≤ ((Numerics.«gw» (0 : ℕ)) * (Numerics.«grid» (119199 : ℕ)))) ∧ (∀ «i» : ℕ, «i» < (119199 : ℕ) → (((1 : ℝ) ≤ (Numerics.«gv» (Numerics.«grid» «i») (Numerics.«grid» «i»))) ∧ ((1 : ℝ) ≤ (Numerics.«gv» (Numerics.«grid» «i») (Numerics.«grid» («i» + (1 : ℕ))))))))) ∧
  True
section

end

-- Module Ints
section
namespace W
open Finset Numerics QM MeasureTheory Real
open scoped RealInnerProductSpace
set_option maxHeartbeats 200000
attribute [local irreducible] Finset.sum Finset.range
noncomputable section
theorem Gs_inv2 {p} (h : 0<p) (P C) : ∫ x, (1/‖x-C‖)^2*Gs p P x=√(π/p)^3*(2*p)*daw (p*‖P-C‖^2) := by
  have T := Gs_trial (A:=P) h
  --> T : Trial (Gs p P)
  have a : ∀ᵐ x : Space, IntegrableOn (fun s => exp (-s*‖x-C‖^2)*Gs p P x) (Set.Ioi 0) ∧ (1/‖x-C‖)^2*Gs p P x=∫ s in Set.Ioi 0, exp (-s*‖x-C‖^2)*Gs p P x := by
    filter_upwards [Measure.ae_ne volume C] with x hx
    --> x : Space;  hx : x ≠ C
    have r : -‖x-C‖^2<0 := neg_neg_of_pos (pow_pos (norm_sub_pos_iff.2 hx) 2)
    simp only [show ∀ s : ℝ, -s*‖x-C‖^2=-‖x-C‖^2*s from fun s => by ring]
    --> ⊢ IntegrableOn (fun s => rexp (-‖x - C‖ ^ 2 * s) * Gs p P x) (Set.Ioi 0) volume ∧ (1 / ‖x - C‖) ^ 2 * Gs p P x = ∫ (s : ℝ) in Set.Ioi 0, rexp (-‖x - C‖ ^ 2 * s) * Gs p P x
    exact ⟨(integrableOn_exp_mul_Ioi r 0).mul_const _,by rw [integral_mul_const,integral_exp_mul_Ioi r]; /-> ⊢ (1 / ‖x - C‖) ^ 2 * Gs p P x = -rexp (-‖x - C‖ ^ 2 * 0) / -‖x - C‖ ^ 2 * Gs p P x -/ simp⟩
  rw [integral_congr_ae (a.mono fun _ h => h.2),integral_integral_swap]; swap
  --> ⊢ Integrable (Function.uncurry fun a s => rexp (-s * ‖a - C‖ ^ 2) * Gs p P a) (volume.prod (volume.restrict (Set.Ioi 0)))
  · refine (integrable_prod_iff (Continuous.aestronglyMeasurable (by unfold Gs Function.uncurry; fun_prop))).2 ⟨a.mono fun _ h => h.1,?_⟩
    --> ⊢ Integrable (fun x => ∫ (y : ℝ) in Set.Ioi 0, ‖Function.uncurry (fun a s => rexp (-s * ‖a - C‖ ^ 2) * Gs p P a) (x, y)‖) volume
    have i : Integrable (fun x : Space => (1/‖x-C‖)^2*Gs p P x) volume := by fun_prop
    apply i.congr; filter_upwards [a] with x h
    --> x : Space
    --> h : IntegrableOn (fun s => rexp (-s * ‖x - C‖ ^ 2) * Gs p P x) (Set.Ioi 0) volume ∧ (1 / ‖x - C‖) ^ 2 * Gs p P x = ∫ (s : ℝ) in Set.Ioi 0, rexp (-s * ‖x - C‖ ^ 2) * Gs p P x
    --> ⊢ (1 / ‖x - C‖) ^ 2 * Gs p P x = …
    refine h.2.trans ?_; /-> ⊢ ∫ (s : ℝ) in Set.Ioi 0, rexp (-s * ‖x - C‖ ^ 2) * Gs p P x = … -/ simp [Gs]
  --> ⊢ ∫ (y : ℝ) in Set.Ioi 0, ∫ (x : Space), rexp (-y * ‖x - C‖ ^ 2) * Gs p P x = …
  have i : (fun w : ℝ => p/w^2-p) '' Set.Ioo 0 1=Set.Ioi 0 := by
    ext s; constructor
    --> s : ℝ  ⊢ s ∈ (fun w => p / w ^ 2 - p) '' Set.Ioo 0 1 → s ∈ Set.Ioi 0
    · rintro ⟨w,⟨a,b⟩,rfl⟩; /-> w : ℝ;  a : 0 < w;  b : w < 1  ⊢ (fun w => p / w ^ 2 - p) w ∈ Set.Ioi 0 -/ exact sub_pos.2 ((lt_div_iff₀ (by positivity)).2 (mul_lt_of_lt_one_right h (by nlinarith)))
    --> s : ℝ  ⊢ s ∈ Set.Ioi 0 → s ∈ (fun w => p / w ^ 2 - p) '' Set.Ioo 0 1
    · intro (a : 0<s); refine ⟨√(p/(p+s)),⟨by positivity,by rw [sqrt_lt' one_pos,one_pow,div_lt_one] <;> linarith⟩,?_⟩
      --> a : 0 < s  ⊢ (fun w => p / w ^ 2 - p) √(p / (p + s)) = s
      beta_reduce; rw [sq_sqrt (by positivity)]; field_simp; /-> ⊢ p + s - p = s -/ ring
  rw [← i,integral_image_eq_integral_abs_deriv_smul (f':=fun w => -(2*p/w^3)) measurableSet_Ioo]
  --> ⊢ ∫ (x : ℝ) in Set.Ioo 0 1, |(-(2 * p / x ^ 3))| • ∫ (x_1 : Space), rexp (-(p / x ^ 2 - p) * ‖x_1 - C‖ ^ 2) * Gs p P x_1 = …
  · rw [daw,boys,intervalIntegral.integral_of_le zero_le_one,integral_Ioc_eq_integral_Ioo,← integral_const_mul,← integral_const_mul]
    --> ⊢ … = ∫ (a : ℝ) in Set.Ioo 0 1, √(π / p) ^ 3 * (2 * p) * (rexp (-(p * ‖P - C‖ ^ 2)) * (a ^ (2 * 0) * rexp (- -(p * ‖P - C‖ ^ 2) * a ^ 2))) ∂volume
    refine setIntegral_congr_fun measurableSet_Ioo fun w hw => ?_
    --> w : ℝ;  hw : w ∈ Set.Ioo 0 1
    --> ⊢ |(-(2 * p / w ^ 3))| • ∫ (x : Space), rexp (-(p / w ^ 2 - p) * ‖x - C‖ ^ 2) * Gs p P x = √(π / p) ^ 3 * (2 * p) * (rexp (-(p * ‖P - C‖ ^ 2)) * (w ^ (2 * 0) * rexp (- -(p * ‖P - C‖ ^ 2) * w ^ 2)))
    have s : 0<p/w^2-p := i.subset ⟨w,hw,rfl⟩
    have w0 := hw.1
    --> w0 : 0 < w
    simp only [Gs_h]; rw [hermiteGauss_gaussian h s.le,hermiteGauss_zero,add_sub_cancel,abs_neg,abs_of_pos (by positivity),show π/(p/w^2)=π/p*w^2 by field_simp,sqrt_mul' _ (sq_nonneg w),sqrt_sq w0.le]
    --> ⊢ (2 * p / w ^ 3) • ((√(π / p) * w) ^ 3 * rexp (-(p * (p / w ^ 2 - p) / (p / w ^ 2)) * ‖P - C‖ ^ 2)) = …
    simp only [mul_zero,pow_zero,one_mul,← exp_add,smul_eq_mul]; field_simp; congr 1; /-> ⊢ -(p * (1 - w ^ 2) * ‖P - C‖ ^ 2) = p * ‖P - C‖ ^ 2 * (-1 + w ^ 2) -/ ring
  --> ⊢ ∀ x ∈ Set.Ioo 0 1, HasDerivWithinAt (fun w => p / w ^ 2 - p) (-(2 * p / x ^ 3)) (Set.Ioo 0 1) x
  · intro w hw; have w0 := hw.1
    --> w : ℝ;  hw : w ∈ Set.Ioo 0 1;  w0 : 0 < w
    --> ⊢ HasDerivWithinAt (fun w => p / w ^ 2 - p) (-(2 * p / w ^ 3)) (Set.Ioo 0 1) w
    refine ((((hasDerivAt_const w p).div (hasDerivAt_pow 2 w) (by positivity)).sub_const p).congr_deriv ?_).hasDerivWithinAt
    --> ⊢ (0 * w ^ 2 - p * (↑2 * w ^ (2 - 1))) / (w ^ 2) ^ 2 = -(2 * p / w ^ 3)
    simp; /-> ⊢ -(p * (2 * w)) / (w ^ 2) ^ 2 = -(2 * p / w ^ 3) -/ field_simp
  --> ⊢ Set.InjOn (fun w => p / w ^ 2 - p) (Set.Ioo 0 1)
  · intro a ha b hb e; have := ha.1; have := hb.1
    --> a : ℝ;  ha : a ∈ Set.Ioo 0 1;  b : ℝ;  hb : b ∈ Set.Ioo 0 1
    --> e : (fun w => p / w ^ 2 - p) a = (fun w => p / w ^ 2 - p) b;  this✝ : 0 < a;  this : 0 < b  ⊢ a = b
    simp only [sub_left_inj] at e; field_simp at e; /-> e : b ^ 2 = a ^ 2 -/ nlinarith
def env (r : ℝ) : ℝ := Σ[g<ng] gw g*exp (-gb g*r^2)
theorem gb0 (g) : 0 ≤ gb g := by unfold gb; /-> ⊢ 0 ≤ if g = 0 then 0 else |df 15 g| -/ positivity
theorem gw0 (g) : 0 ≤ gw g := abs_nonneg _
theorem env_le (H : N1.Facts) {s} (h : 16e-8 ≤ s) : 1 ≤ env s*s := by
  obtain ⟨a,b,c⟩ := H.1
  --> a : 0 < ng;  b : 1 ≤ gw 0 * grid 119199
  --> c : ∀ i < 119199, 1 ≤ gv (grid i) (grid i) ∧ 1 ≤ gv (grid i) (grid (i + 1))
  have s0 : 0<s := by linarith
  have k (n) (hn : n ≤ 119199) (l : s<grid n) : 1 ≤ env s*s := by
    induction n with
    --> hn : 0 ≤ 119199;  l : s < grid 0
    | zero => norm_num [grid] at l; /-> l : s < 1 / 6250000 -/ linarith
    | succ n ih =>
      --> ih : n ≤ 119199 → s < grid n → 1 ≤ env s * s;  hn : n + 1 ≤ 119199;  l : s < grid (n + 1)
      rcases lt_or_ge s (grid n) with d|d
      --> d : s < grid n
      · exact ih (by omega) d
      --> d : grid n ≤ s
      obtain ⟨x,y⟩ := c n hn
      --> x : 1 ≤ gv (grid n) (grid n);  y : 1 ≤ gv (grid n) (grid (n + 1))
      have r0 : 0 ≤ grid n := by unfold grid; /-> ⊢ 0 ≤ ((↑n + 800) / 40000) ^ 4 -/ positivity
      generalize grid n=r at *; generalize grid (n+1)=t at *
      --> r : ℝ;  ih : n ≤ 119199 → s < r → 1 ≤ env s * s;  d : r ≤ s;  x : 1 ≤ gv r r;  r0 : 0 ≤ r;  t : ℝ
      --> l : s < t;  y : 1 ≤ gv r t
      have u : (t-s)*gv r r+(s-r)*gv r t ≤ (t-r)*(env s*s) := by
        simp only [gv,env,sum_mul,mul_sum,← sum_add_distrib]; sle g hg
        --> g : ℕ;  hg : g < ng
        --> ⊢ (t - s) * (gw g * rexp (-gb g * r ^ 2) * (1 - gb g * (r ^ 2 - r ^ 2)) * r) + (s - r) * (gw g * rexp (-gb g * r ^ 2) * (1 - gb g * (t ^ 2 - r ^ 2)) * t) ≤ (t - r) * (gw g * rexp (-gb g * s ^ 2) * s)
        have w := gw0 g; have b := gb0 g; have ts := sub_pos.2 l; have sr := sub_nonneg.2 d; have t0 := s0.trans l
        --> w : 0 ≤ gw g;  b : 0 ≤ gb g;  ts : 0 < t - s;  sr : 0 ≤ s - r;  t0 : 0 < t
        have e := sub_nonneg.2 (add_one_le_exp (-gb g*(s^2-r^2)))
        --> e : 0 ≤ rexp (-gb g * (s ^ 2 - r ^ 2)) - (-gb g * (s ^ 2 - r ^ 2) + 1)
        rw [show exp (-gb g*s^2)=exp (-gb g*r^2)*exp (-gb g*(s^2-r^2)) by rw [← exp_add]; congr 1; /-> ⊢ -gb g * s ^ 2 = -gb g * r ^ 2 + -gb g * (s ^ 2 - r ^ 2) -/ ring]
        --> ⊢ … ≤ (t - r) * (gw g * (rexp (-gb g * r ^ 2) * rexp (-gb g * (s ^ 2 - r ^ 2))) * s)
        have : 0 ≤ gw g*exp (-gb g*r^2)*((t-s)+(s-r))*(s*(exp (-gb g*(s^2-r^2))-(-gb g*(s^2-r^2)+1))+gb g*(t-s)*(s-r)*(r+s+t)) := by positivity
        linarith
      exact le_of_mul_le_mul_left (a:=t-r) (by nlinarith) (by linarith)
  rcases lt_or_ge s (grid 119199) with d|d
  --> d : s < grid 119199
  · exact k _ le_rfl d
  --> d : grid 119199 ≤ s
  have : gw 0*exp (-gb 0*s^2) ≤ env s := single_le_sum (f:=fun g => gw g*exp (-gb g*s^2)) (fun g _ => mul_nonneg (gw0 g) (exp_nonneg _)) (mem_range.2 a)
  simp [gb] at this; /-> this : gw 0 ≤ env s -/ nlinarith [gw0 0]
def ri (c : ℕ) (x : Space) : ℝ := 1/‖x-vec (np c)‖
@[fun_prop] theorem ri2 (c) : Weight₂ (ri c) := by unfold ri; /-> ⊢ Weight₂ fun x => 1 / ‖x - vec (np c)‖ -/ fun_prop
def en (c : ℕ) (x : Space) : ℝ := env ‖x-vec (np c)‖
@[fun_prop] theorem gbs (g C) : Slow (Gs (gb g) C) := ⟨by unfold Gs; fun_prop,1,0,fun x => by have := gb0 g; simp [Gs]; /-> this : 0 ≤ gb g  ⊢ 0 ≤ gb g * ‖x - C‖ ^ 2 -/ positivity⟩
@[fun_prop] theorem ens (c) : Slow (en c) := by show Slow fun x => Σ[g<ng] gw g*Gs (gb g) (vec (np c)) x; fun_prop
def V2 (x : Space) : ℝ := (Σ[c<4] (nz c^2+0.000003)*ri c x^2)+Σ[c<4] Σ[a<c] 2*nz a*nz c*(ri a x*en c x)
@[fun_prop] theorem V2w : Weight V2 := by unfold V2; /-> ⊢ Weight fun x => ∑ c ∈ range 4, (nz c ^ 2 + 3e-6) * ri c x ^ 2 + ∑ c ∈ range 4, ∑ a ∈ range c, 2 * nz a * nz c * (ri a x * en c x) -/ fun_prop
theorem V2_le (H : N1.Facts) (x) : VV x^2 ≤ V2 x := by
  have k (a c) (h : 4.1 ≤ nd a c) : ri a x*ri c x ≤ ri a x*en c x+8e-8*ri c x^2 := by
    rw [nd,← vd] at h
    --> h : 4.1 ≤ ‖vec (np a) - vec (np c)‖ ^ 2
    have t := norm_sub_le_norm_sub_add_norm_sub (vec (np a)) x (vec (np c))
    --> t : ‖vec (np a) - vec (np c)‖ ≤ ‖vec (np a) - x‖ + ‖x - vec (np c)‖
    have d : 2.01 ≤ ‖vec (np a)-vec (np c)‖ := by nlinarith [norm_nonneg (vec (np a)-vec (np c))]
    rw [norm_sub_rev _ x] at t
    --> t : ‖vec (np a) - vec (np c)‖ ≤ ‖x - vec (np a)‖ + ‖x - vec (np c)‖
    have a0 : 0 ≤ ri a x := by unfold ri; /-> ⊢ 0 ≤ 1 / ‖x - vec (np a)‖ -/ positivity
    have e0 : 0 ≤ en c x := sum_nonneg fun g _ => mul_nonneg (gw0 g) (exp_nonneg _)
    rcases le_total 16e-8 ‖x-vec (np c)‖ with b|b
    --> b : 16e-8 ≤ ‖x - vec (np c)‖
    · exact le_add_of_le_of_nonneg (mul_le_mul_of_nonneg_left ((div_le_iff₀ (by linarith)).2 (env_le H b)) a0) (by positivity)
    --> b : ‖x - vec (np c)‖ ≤ 16e-8
    refine le_add_of_nonneg_of_le (by positivity) ?_
    --> ⊢ ri a x * ri c x ≤ 8e-8 * ri c x ^ 2
    unfold ri; rcases (norm_nonneg (x-vec (np c))).eq_or_lt with z|z
    --> z : 0 = ‖x - vec (np c)‖
    --> ⊢ 1 / ‖x - vec (np a)‖ * (1 / ‖x - vec (np c)‖) ≤ 8e-8 * (1 / ‖x - vec (np c)‖) ^ 2
    · simp [← z]
    --> z : 0 < ‖x - vec (np c)‖
    --> ⊢ 1 / ‖x - vec (np a)‖ * (1 / ‖x - vec (np c)‖) ≤ 8e-8 * (1 / ‖x - vec (np c)‖) ^ 2
    have : 0<‖x-vec (np a)‖ := by linarith
    field_simp; /-> ⊢ ‖x - vec (np c)‖ ≤ ‖x - vec (np a)‖ * 8e-8 -/ linarith
  have k (a c) (h : a<c ∧ c<4) := k a c (by obtain ⟨h,g⟩ := h; /-> a c : ℕ;  h : a < c;  g : c < 4  ⊢ 4.1 ≤ nd a c -/ interval_cases c <;> interval_cases a <;> norm_num [nd,s3,np,pick])
  --> k : ∀ (a c : ℕ), a < c ∧ c < 4 → ri a x * ri c x ≤ ri a x * en c x + 8e-8 * ri c x ^ 2
  show (-Σ[c<4] nz c*ri c x)^2 ≤ _
  --> ⊢ (-∑ c ∈ range 4, nz c * ri c x) ^ 2 ≤ V2 x
  norm_num [V2,sum_range_succ,nz]
  --> ⊢ (-(2 * ri 3 x) + (-(2 * ri 2 x) + (-(2 * ri 1 x) + -(3 * ri 0 x)))) ^ 2 ≤ 9000003 / 1000000 * ri 0 x ^ 2 + 4000003 / 1000000 * ri 1 x ^ 2 + 4000003 / 1000000 * ri 2 x ^ 2 + 4000003 / 1000000 * ri 3 x ^ 2 + (12 * (ri 0 x * en 1 x) + (12 * (ri 0 x * en 2 x) + 8 * (ri 1 x * en 2 x)) + (12 * (ri 0 x * en 3 x) + 8 * (ri 1 x * en 3 x) + 8 * (ri 2 x * en 3 x)))
  linarith [k 0 1 (by omega),k 0 2 (by omega),k 0 3 (by omega),k 1 2 (by omega),k 1 3 (by omega),k 2 3 (by omega),sq_nonneg (ri 0 x),sq_nonneg (ri 1 x),sq_nonneg (ri 2 x),sq_nonneg (ri 3 x)]
theorem ri_int (u v c) : ∫ x, ri c x*(gg u x*gg v x)=pk u v*(2*π/pe u v)*F0 (pe u v*pn u v c) := by
  simp only [gg_mul,mul_left_comm _ (pk u v),integral_const_mul,ri,Gs_coul (pe0 u v),vd,F0_eq,pn,mul_assoc]
theorem V2_int (u v) : ∫ x, V2 x*(gg u x*gg v x)=SS u v*(2*pe u v)*(Σ[c<4] (nz c^2+0.000003)*daw (pe u v*pn u v c))+pk u v*(2*π)*Σ[c<4] Σ[a<c] 2*nz a*nz c*vv (pe u v) (pe u v*pn u v a) (pe u v*pn u v c) (nd c a) := by
  have p := pe0 u v
  --> p : 0 < pe u v
  have a (c) : ∫ x, ri c x^2*(gg u x*gg v x)=SS u v*(2*pe u v)*daw (pe u v*pn u v c) := by
    simp only [SS_eq,gg_mul,mul_left_comm _ (pk u v),integral_const_mul,ri,Gs_inv2 p,Gs_int p,vd,pn,mul_assoc]
  have b (a c) : ∫ x, ri a x*en c x*(gg u x*gg v x)=pk u v*(2*π)*vv (pe u v) (pe u v*pn u v a) (pe u v*pn u v c) (nd c a) := by
    simp only [en,env,← Gs.eq_1,vv,mul_sum,sum_mul]; rw [integral_finsetSum _ fun _ _ => by fun_prop]; sc g h
    --> g : ℕ;  h : g < ng
    --> ⊢ ∫ (a_1 : Space), ri a a_1 * (gw g * Gs (gb g) (vec (np c)) a_1) * (gg u a_1 * gg v a_1) = pk u v * (2 * π) * vv1 (pe u v) (pe u v * pn u v a) (pe u v * pn u v c) (nd c a) g
    have q : 0<pe u v+gb g := by linarith [gb0 g]
    have (x : Space) : ri a x*(gw g*Gs (gb g) (vec (np c)) x)*(gg u x*gg v x)=pk u v*gw g*exp (-(pe u v*gb g/(pe u v+gb g))*pn u v c)*(ri a x*Gs (pe u v+gb g) (vec fun k => (pe u v*pc u v k+gb g*np c k)/(pe u v+gb g)) x) := by
      rw [gg_mul,pn]; /-> ⊢ … * (pk u v * Gs (pe u v) (vec (pc u v)) x) = pk u v * gw g * rexp (-(pe u v * gb g / (pe u v + gb g)) * ∑ k ∈ range 3, (pc u v k - np c k) ^ 2) * … -/ linear_combination pk u v*gw g*ri a x*Gs_mul q (pc u v) (np c) x
    simp only [this,integral_const_mul]; simp only [ri,Gs_coul q,vd,vv1,F0_eq]
    --> ⊢ pk u v * gw g * rexp (-(pe u v * gb g / (pe u v + gb g)) * pn u v c) * (2 * π / (pe u v + gb g) * boys 0 ((pe u v + gb g) * ∑ k ∈ range 3, ((pe u v * pc u v k + gb g * np c k) / (pe u v + gb g) - np a k) ^ 2)) = pk u v * (2 * π) * (gw g / (pe u v + gb g) * rexp (-(gb g * (pe u v * pn u v c) / (pe u v + gb g))) * boys 0 (pe u v * pn u v a + gb g * nd c a - gb g * (pe u v * pn u v c) / (pe u v + gb g)))
    rw [show pe u v*pn u v a+gb g*nd c a-gb g*(pe u v*pn u v c)/(pe u v+gb g)=(pe u v+gb g)*Σ[k<3] ((pe u v*pc u v k+gb g*np c k)/(pe u v+gb g)-np a k)^2 by simp only [pn,nd,s3]; field_simp; ring]
    --> ⊢ … = pk u v * (2 * π) * (… * boys 0 ((pe u v + gb g) * ∑ k ∈ range 3, ((pe u v * pc u v k + gb g * np c k) / (pe u v + gb g) - np a k) ^ 2))
    generalize boys 0 _=B; /-> B : ℝ  ⊢ … * (2 * π / (pe u v + gb g) * B) = pk u v * (2 * π) * (… * B) -/ field_simp
  have e (x) : V2 x*(gg u x*gg v x)=(Σ[c<4] (nz c^2+0.000003)*(ri c x^2*(gg u x*gg v x)))+Σ[c<4] Σ[a<c] 2*nz a*nz c*(ri a x*en c x*(gg u x*gg v x)) := by rw [V2,add_mul]; /-> ⊢ (∑ c ∈ range 4, (nz c ^ 2 + 3e-6) * ri c x ^ 2) * (gg u x * gg v x) + (∑ c ∈ range 4, ∑ a ∈ range c, 2 * nz a * nz c * (ri a x * en c x)) * (gg u x * gg v x) = … -/ simp only [sum_mul,mul_assoc]
  simp (disch := intros; fun_prop) only [e,integral_add,integral_finsetSum,integral_const_mul,a,b,mul_sum]
  congr 1
  --> ⊢ ∑ x ∈ range 4, (nz x ^ 2 + 3e-6) * (SS u v * (2 * pe u v) * daw (pe u v * pn u v x)) = ∑ i ∈ range 4, SS u v * (2 * pe u v) * ((nz i ^ 2 + 3e-6) * daw (pe u v * pn u v i))
  · sc c h; /-> c : ℕ;  h : c < 4  ⊢ (nz c ^ 2 + 3e-6) * (SS u v * (2 * pe u v) * daw (pe u v * pn u v c)) = SS u v * (2 * pe u v) * ((nz c ^ 2 + 3e-6) * daw (pe u v * pn u v c)) -/ ring
  --> ⊢ ∑ x ∈ range 4, ∑ x_1 ∈ range x, 2 * nz x_1 * nz x * (pk u v * (2 * π) * vv (pe u v) (pe u v * pn u v x_1) (pe u v * pn u v x) (nd x x_1)) = ∑ x ∈ range 4, ∑ i ∈ range x, pk u v * (2 * π) * (2 * nz i * nz x * vv (pe u v) (pe u v * pn u v i) (pe u v * pn u v x) (nd x i))
  · sc c h; sc a k; /-> c : ℕ;  h : c < 4;  a : ℕ;  k : a < c  ⊢ 2 * nz a * nz c * (pk u v * (2 * π) * vv (pe u v) (pe u v * pn u v a) (pe u v * pn u v c) (nd c a)) = pk u v * (2 * π) * (2 * nz a * nz c * vv (pe u v) (pe u v * pn u v a) (pe u v * pn u v c) (nd c a)) -/ ring
def tq (u : ℕ) (x : Space) : ℝ := (3*ga u-2*ga u^2*‖x-vec (gp u)‖^2)*gg u x
@[fun_prop] theorem tqr (u) : Rapid (tq u) := by unfold tq; /-> ⊢ Rapid fun x => (3 * ga u - 2 * ga u ^ 2 * ‖x - vec (gp u)‖ ^ 2) * gg u x -/ fun_prop
theorem tq_h (u x) : tq u x=∑ k, -gn u/2*hermiteGauss (ga u) (Pi.single k 2) (vec (gp u)-x) := by
  simp only [tq,gg,Gs,hermiteGauss,norm_sub_rev x]; generalize exp _=E
  --> E : ℝ
  --> ⊢ (3 * ga u - 2 * ga u ^ 2 * ‖vec (gp u) - x‖ ^ 2) * (gn u * E) = ∑ x_1, -gn u / 2 * ((∏ x_2, qm_gauss_derivative (Pi.single x_1 2 x_2) (ga u) ((vec (gp u) - x).ofLp x_2)) * E)
  simp [Fin.sum_univ_three,Fin.prod_univ_three,gd0,gd2,n3]; /-> ⊢ (3 * ga u - 2 * ga u ^ 2 * ((gp u 0 - x.ofLp 0) ^ 2 + (gp u 1 - x.ofLp 1) ^ 2 + (gp u 2 - x.ofLp 2) ^ 2)) * (gn u * E) = -gn u / 2 * ((4 * ga u ^ 2 * (gp u 0 - x.ofLp 0) ^ 2 - 2 * ga u) * E) + -gn u / 2 * ((4 * ga u ^ 2 * (gp u 1 - x.ofLp 1) ^ 2 - 2 * ga u) * E) + -gn u / 2 * ((4 * ga u ^ 2 * (gp u 2 - x.ofLp 2) ^ 2 - 2 * ga u) * E) -/ ring
theorem hh (u v l) : hermiteGauss (ga u*ga v/(ga u+ga v)) l (vec (gp u)-vec (gp v))=(∏ k, qm_gauss_derivative (l k) (px u v) (gp u k-gp v k))*exp (-px u v*dd u v) := by rw [hermiteGauss,vd]; /-> ⊢ (∏ k, qm_gauss_derivative (l k) (ga u * ga v / (ga u + ga v)) ((vec (gp u) - vec (gp v)).ofLp k)) * rexp (-(ga u * ga v / (ga u + ga v)) * ∑ k ∈ range 3, (gp u k - gp v k) ^ 2) = … -/ rfl
theorem SS2 (u v) : SS u v=pk u v*√(π/pe u v)^3 := by simp only [SS_eq,gg_mul,integral_const_mul,Gs_int (pe0 u v)]
theorem tt_int (u v) : ∫ x, tq u x*tq v x=SS u v*(px u v^2*(15-20*px u v*dd u v+4*(px u v*dd u v)^2)) := by
  have a := ga0 u; have b := ga0 v
  --> a : 0 < ga u;  b : 0 < ga v
  simp only [tq_h]; rw [integral_sum_mul_sum _ _ _ _ fun _ _ _ _ => by fun_prop (disch := positivity)]
  --> ⊢ ∑ i, ∑ j, (-gn u / 2 * ∫ (x : Space), hermiteGauss (ga u) (Pi.single i 2) (vec (gp u) - x) * hermiteGauss (ga v) (Pi.single j 2) (vec (gp v) - x)) * (-gn v / 2) = …
  simp only [hermiteGauss_overlap a b.le,hh,SS2,pk,pe]; generalize exp _=E; generalize √_=Q
  --> E Q : ℝ
  --> ⊢ ∑ x, ∑ x_1, -gn u / 2 * ((-1) ^ (Pi.single x_1 2 0 + Pi.single x_1 2 1 + Pi.single x_1 2 2) * Q ^ 3 * ((∏ k, qm_gauss_derivative ((Pi.single x 2 + Pi.single x_1 2) k) (px u v) (gp u ↑k - gp v ↑k)) * E)) * (-gn v / 2) = gn u * gn v * E * Q ^ 3 * …
  simp [Fin.sum_univ_three,Fin.prod_univ_three,gd0,gd2,gd4,dd,s3]; ring
theorem t_int (u v) : ∫ x, tq u x*gg v x=SS u v*(px u v*(3-2*px u v*dd u v)) := by
  have a := ga0 u; have b := ga0 v
  --> a : 0 < ga u;  b : 0 < ga v
  simp only [tq_h,gg,Gs_h,sum_mul,mul_mul_mul_comm _ _ (gn v)]; rw [integral_finsetSum _ fun _ _ => by fun_prop (disch := positivity)]
  --> ⊢ ∑ i, ∫ (a : Space), -gn u / 2 * gn v * (hermiteGauss (ga u) (Pi.single i 2) (vec (gp u) - a) * hermiteGauss (ga v) 0 (vec (gp v) - a)) = …
  simp only [integral_const_mul,hermiteGauss_overlap a b.le,hh,SS2,pk,pe]; generalize exp _=E; generalize √_=Q
  --> E Q : ℝ
  --> ⊢ ∑ x, -gn u / 2 * gn v * ((-1) ^ (0 0 + 0 1 + 0 2) * Q ^ 3 * ((∏ k, qm_gauss_derivative ((Pi.single x 2 + 0) k) (px u v) (gp u ↑k - gp v ↑k)) * E)) = gn u * gn v * E * Q ^ 3 * …
  simp [Fin.sum_univ_three,Fin.prod_univ_three,gd0,gd2,dd,s3]; /-> ⊢ -gn u / 2 * gn v * (Q ^ 3 * ((4 * px u v ^ 2 * (gp u 0 - gp v 0) ^ 2 - 2 * px u v) * E)) + -gn u / 2 * gn v * (Q ^ 3 * ((4 * px u v ^ 2 * (gp u 1 - gp v 1) ^ 2 - 2 * px u v) * E)) + -gn u / 2 * gn v * (Q ^ 3 * ((4 * px u v ^ 2 * (gp u 2 - gp v 2) ^ 2 - 2 * px u v) * E)) = gn u * gn v * E * Q ^ 3 * (px u v * (3 - 2 * px u v * ((gp u 0 - gp v 0) ^ 2 + (gp u 1 - gp v 1) ^ 2 + (gp u 2 - gp v 2) ^ 2))) -/ ring
theorem V_int {f} (h : Rapid f) : ∫ x, VV x*f x=-Σ[c<4] nz c*∫ x, ri c x*f x := by
  simp (disch := intros; fun_prop) only [VV,ri,neg_mul,sum_mul,mul_assoc,integral_neg,integral_finsetSum,integral_const_mul]
theorem tv_int (u v c) : ∫ x, ri c x*(tq u x*gg v x)=pk u v*(2*π/pe u v)*tv u v c := by
  have T := Gs_trial (A:=vec (pc u v)) (pe0 u v)
  --> T : Trial (Gs (pe u v) (vec (pc u v)))
  have e (x) : ri c x*(tq u x*gg v x)=3*ga u*(ri c x*(gg u x*gg v x))-2*ga u^2*pk u v*(1/‖x-vec (np c)‖*(‖x-vec (gp u)‖^2*Gs (pe u v) (vec (pc u v)) x)) := by
    rw [tq,mul_assoc _ (gg u x),gg_mul,ri]; /-> ⊢ 1 / ‖x - vec (np c)‖ * ((3 * ga u - 2 * ga u ^ 2 * ‖x - vec (gp u)‖ ^ 2) * (pk u v * Gs (pe u v) (vec (pc u v)) x)) = 3 * ga u * (1 / ‖x - vec (np c)‖ * (pk u v * Gs (pe u v) (vec (pc u v)) x)) - … -/ ring
  have f (t) : F1 t=boys 1 t := by
    unfold F1; split_ifs with h
    --> h : 1e-3 < t  ⊢ (F0 t - rexp (-t)) / (2 * t) = boys 1 t
    · rw [F0_eq,div_eq_iff (by linarith)]; have := boys_succ 0 t; norm_num at this; /-> this : boys 0 t = 2 * t * boys 1 t + rexp (-t)  ⊢ boys 0 t - rexp (-t) = boys 1 t * (2 * t) -/ linarith
    --> h : ¬1e-3 < t  ⊢ boys 1 t = boys 1 t
    · rfl
  simp only [e]; rw [integral_sub (by fun_prop) (by fun_prop)]
  --> ⊢ (∫ (a : Space), 3 * ga u * (ri c a * (gg u a * gg v a))) - ∫ (a : Space), 2 * ga u ^ 2 * pk u v * (1 / ‖a - vec (np c)‖ * (‖a - vec (gp u)‖ ^ 2 * Gs (pe u v) (vec (pc u v)) a)) = …
  simp only [integral_const_mul,ri_int,Gs_m2 (pe0 u v),vd,tv,f,F0_eq,← pn.eq_1]; simp [Fin.sum_univ_three,s3]; ring
def hq (u : ℕ) (x : Space) : ℝ := tq u x+VV x*gg u x
@[fun_prop] theorem hq2 (u) : Decays₂ (hq u) := by unfold hq; /-> ⊢ Decays₂ fun x => tq u x + VV x * gg u x -/ fun_prop
def eta (u : ℕ) : L2 := II (hq u)
theorem eta_form (u) {w} (h : Trial w) : form₁ VV (gg u) w=⟪eta u,II w⟫ := by
  have T := Gs_trial (A:=vec (gp u)) (ga0 u)
  --> T : Trial (Gs (ga u) (vec (gp u)))
  have a := green₁ (h:=fun x => (3*ga u-2*ga u^2*‖x-vec (gp u)‖^2+VV x)*Gs (ga u) (vec (gp u)) x) [] VV1 T h (by fun_prop) (fun x _ => (contDiff_const.mul ((contDiff_id.sub contDiff_const).norm_sq ℝ)).exp.contDiffAt) fun x _ => by
    --> x : Space;  x✝ : x ∉ []
    --> ⊢ -lap (Gs (ga u) (vec (gp u))) x / 2 + VV x * Gs (ga u) (vec (gp u)) x = (3 * ga u - 2 * ga u ^ 2 * ‖x - vec (gp u)‖ ^ 2 + VV x) * Gs (ga u) (vec (gp u)) x
    rw [show Gs (ga u) (vec (gp u))=gto (ga u) (vec (gp u)) 0 by ext x; simp [Gs,gto],lap_gto]; simp only [gto]; generalize exp _=E
    --> E : ℝ  ⊢ (long)
    simp [Fin.sum_univ_three,Fin.prod_univ_three,n3]; /-> ⊢ (-(4 * ga u ^ 2 * ((x.ofLp 2 - gp u 2) ^ 2 * E)) + 2 * ga u * E + (-(4 * ga u ^ 2 * ((x.ofLp 1 - gp u 1) ^ 2 * E)) + 2 * ga u * E + (-(4 * ga u ^ 2 * ((x.ofLp 0 - gp u 0) ^ 2 * E)) + 2 * ga u * E))) / 2 + VV x * E = (3 * ga u - 2 * ga u ^ 2 * ((x.ofLp 0 - gp u 0) ^ 2 + (x.ofLp 1 - gp u 1) ^ 2 + (x.ofLp 2 - gp u 2) ^ 2) + VV x) * E -/ ring
  --> a : form₁ VV (Gs (ga u) (vec (gp u))) w = ∫ (x : Space), (3 * ga u - 2 * ga u ^ 2 * ‖x - vec (gp u)‖ ^ 2 + VV x) * Gs (ga u) (vec (gp u)) x * w x
  rw [eta,II_in (hq2 u) h.decays₂]; unfold hq tq gg; rw [form₁_const_mul,a,← integral_const_mul]; congr 1; ext x; /-> x : Space  ⊢ gn u * ((3 * ga u - 2 * ga u ^ 2 * ‖x - vec (gp u)‖ ^ 2 + VV x) * Gs (ga u) (vec (gp u)) x * w x) = ((3 * ga u - 2 * ga u ^ 2 * ‖x - vec (gp u)‖ ^ 2) * (gn u * Gs (ga u) (vec (gp u)) x) + VV x * (gn u * Gs (ga u) (vec (gp u)) x)) * w x -/ ring
theorem eta_comm (u v) : ⟪eta u,gam v⟫=⟪eta v,gam u⟫ := by rw [gam,gam,← eta_form u (gg_trial v),← eta_form v (gg_trial u),form₁_comm]
theorem HH_in (u v) : HH u v=⟪eta u,gam v⟫ := by
  unfold HH HHt
  --> ⊢ (if v ≤ u then if v ≤ u then HHf u v else 0 else if u ≤ v then HHf v u else 0) = ⟪eta u, gam v⟫
  refine sym_eq (B:=fun u v => ⟪eta u,gam v⟫) (fun u v _ => ?_) eta_comm u v
  --> x✝ : v ≤ u  ⊢ HHf u v = ⟪eta u, gam v⟫
  rw [eta,gam,II_in (hq2 u) (gg_trial v).decays₂]; simp only [hq,add_mul,mul_assoc]
  --> ⊢ HHf u v = ∫ (x : Space), tq u x * gg v x + VV x * (gg u x * gg v x)
  rw [integral_add (by fun_prop) (by fun_prop),t_int,V_int (by fun_prop)]; simp only [ri_int,HHf,s4]; ring
theorem H2_in (H : N1.Facts) : ∃ w : ℕ → L2, ∀ u v, H2 u v=⟪eta u,eta v⟫+⟪w u,w v⟫ := by
  have s (x) := sq_sqrt (sub_nonneg.2 (V2_le H x))
  --> s : ∀ (x : Space), √(V2 x - VV x ^ 2) ^ 2 = V2 x - VV x ^ 2
  have a : Weight fun x => V2 x-VV x^2 := by fun_prop
  have b : Weight₂ fun x => √(V2 x-VV x^2) := ⟨continuous_sqrt.comp_aestronglyMeasurable a.aestronglyMeasurable,by simpa only [s] using a⟩
  obtain ⟨q,b,s⟩ : ∃ q : Space → ℝ, Weight₂ q ∧ ∀ x, q x^2=V2 x-VV x^2 := ⟨_,b,s⟩
  refine ⟨fun u => II fun x => q x*gg u x,fun u v => ?_⟩
  --> u v : ℕ
  --> ⊢ H2 u v = ⟪eta u, eta v⟫ + ⟪(fun u => II fun x => q x * gg u x) u, (fun u => II fun x => q x * gg u x) v⟫
  rw [eta,eta,II_in (hq2 u) (hq2 v),II_in (by fun_prop) (by fun_prop),← integral_add (by fun_prop) (by fun_prop)]
  --> ⊢ H2 u v = ∫ (a : Space), hq u a * hq v a + q a * gg u a * (q a * gg v a)
  have e (x) : hq u x*hq v x+q x*gg u x*(q x*gg v x)=tq u x*tq v x+VV x*(tq u x*gg v x)+VV x*(tq v x*gg u x)+V2 x*(gg u x*gg v x) := by
    unfold hq; /-> ⊢ (tq u x + VV x * gg u x) * (tq v x + VV x * gg v x) + q x * gg u x * (q x * gg v x) = … -/ linear_combination gg u x*gg v x*s x
  simp (disch := fun_prop) only [e,integral_add]
  --> ⊢ H2 u v = (((∫ (a : Space), tq u a * tq v a) + ∫ (a : Space), VV a * (tq u a * gg v a)) + ∫ (a : Space), VV a * (tq v a * gg u a)) + ∫ (a : Space), V2 a * (gg u a * gg v a)
  rw [V_int (by fun_prop),V_int (by fun_prop),V2_int,tt_int,H2]; congr 1
  --> ⊢ SS u v * (px u v ^ 2 * (15 - 20 * px u v * dd u v + 4 * (px u v * dd u v) ^ 2)) - pk u v * (2 * π / pe u v) * ∑ c ∈ range 4, nz c * (tv u v c + tv v u c) = (SS u v * (px u v ^ 2 * (15 - 20 * px u v * dd u v + 4 * (px u v * dd u v) ^ 2)) + -∑ c ∈ range 4, nz c * ∫ (x : Space), ri c x * (tq u x * gg v x)) + -∑ c ∈ range 4, nz c * ∫ (x : Space), ri c x * (tq v x * gg u x)
  simp only [tv_int,s4,show pe v u=pe u v from add_comm _ _,show pk v u=pk u v by simp only [pk,px,pe,dd,s3]; ring_nf]; ring
end
end W
end

-- Module N2
def N2.Facts : Prop :=
  (Numerics.psd (922 : ℕ) fun «i» «j» : ℕ => (if («j» < «i») then ((2 : ℝ) * (Numerics.«RM» «i» «j»)) else (if («j» = «i») then (Numerics.«RM» «i» «j») else (0 : ℝ)))) ∧
  (∀ «i» : ℕ, «i» < (1745 : ℕ) → ((0 : ℝ) < (Numerics.«LL» «i» «i»))) ∧
  (Numerics.psd (1745 : ℕ) fun «i» «j» : ℕ => (if («j» < «i») then ((2 : ℝ) * (Numerics.«GM» «i» «j»)) else (if («j» = «i») then (Numerics.«GM» «i» «j») else (0 : ℝ)))) ∧
  True
section

end

-- Module One
section
namespace W
open Finset Numerics QM MeasureTheory Real
open scoped RealInnerProductSpace
set_option maxHeartbeats 200000
attribute [local irreducible] Finset.sum Finset.range
local macro "sci" : tactic => `(tactic| repeat (with_reducible_and_instances refine Finset.sum_congr rfl fun _ _ => ?_))
noncomputable section
theorem mm_d (k) : type_of% (mm.eq_1 k) := id (mm.eq_1 k)
theorem gam_d (k) : type_of% (gam.eq_1 k) := id (gam.eq_1 k)
theorem row_d (k) : type_of% (row.eq_1 k) := id (row.eq_1 k)
irreducible_def KO : L2 →ₗ[ℝ] L2 := (Σ[k<816] (innerₗ L2 (mm k)).smulRight (mm k))-e0•LinearMap.id
theorem KO_ap (x) : KO x=(Σ[k<816] ⟪mm k,x⟫•mm k)-e0•x := by rw [KO_def]; generalize mm=m; generalize 816=n; generalize e0=e; /-> m : ℕ → ↥L2;  n : ℕ;  e : ℝ  ⊢ (∑ k ∈ range n, ((innerₗ ↥L2) (m k)).smulRight (m k) - e • LinearMap.id) x = ∑ k ∈ range n, ⟪m k, x⟫ • m k - e • x -/ simp
theorem KO_in (x y) : ⟪KO x,y⟫=(Σ[k<816] ⟪mm k,x⟫*⟪mm k,y⟫)-e0*⟪x,y⟫ := by simp only [KO_ap,inner_sub_left,sum_inner,real_inner_smul_left]
theorem KO_comm (x y) : ⟪KO x,y⟫=⟪KO y,x⟫ := by simp only [KO_in,real_inner_comm x y,mul_comm]
def Rep (f : Space → ℝ) (r : L2) : Prop := Trial f ∧ ∀ w, Trial w → ⟪r,II w⟫=form₁ VV f w+⟪KO (II f),II w⟫
theorem Rep.sum {f : ℕ → Space → ℝ} {r : ℕ → L2} (h : ∀ i, Rep (f i) (r i)) (n) (c : ℕ → ℝ) : Rep (Σ[i<n] c i•f i) (Σ[i<n] c i•r i) := by
  have t i := (h i).1
  --> t : ∀ (i : ℕ), Trial (f i)
  have e : (Σ[i<n] c i•f i)=fun x => Σ[i<n] c i*f i x := by ext x; /-> x : Space  ⊢ (∑ i ∈ range n, c i • f i) x = ∑ i ∈ range n, c i * f i x -/ simp
  refine ⟨by rw [e]; fun_prop,fun w hw => ?_⟩
  --> w : Space → ℝ;  hw : Trial w
  --> ⊢ ⟪∑ i ∈ range n, c i • r i, II w⟫ = form₁ VV (∑ i ∈ range n, c i • f i) w + ⟪KO (II (∑ i ∈ range n, c i • f i)), II w⟫
  simp only [map_sum,map_smul,sum_inner,real_inner_smul_left]
  --> ⊢ ∑ x ∈ range n, c x * ⟪r x, II w⟫ = … + ∑ x ∈ range n, c x * ⟪KO (II (f x)), II w⟫
  simp (disch := intros; fun_prop) only [e,form₁_sum,form₁_const_mul,(h _).2 w hw,mul_add,sum_add_distrib]
theorem Rep.comm {f g r s} (a : Rep f r) (b : Rep g s) : ⟪r,II g⟫=⟪s,II f⟫ := by rw [a.2 g b.1,b.2 f a.1,KO_comm,form₁_comm]
theorem Rep.le (C : Crude) {f r u} (a : Rep f r) (h : Trial u) : 0 ≤ form₁ VV u u+⟪KO (II u),II u⟫+2*⟪r,II u⟫+⟪r,II f⟫ := by
  have t := a.1
  --> t : Trial f
  have T : Trial fun x => u x+f x := by fun_prop
  have c : 0 ≤ form₁ VV (fun x => u x+f x) (fun x => u x+f x)+⟪KO (II (u+f)),II (u+f)⟫ := by
    have := C _ T; simp only [sq] at this; rw [KO_in,Pi.add_def]; /-> this : e0 * ⟪II fun x => u x + f x, II fun x => u x + f x⟫ ≤ (form₁ VV (fun x => u x + f x) fun x => u x + f x) + ∑ x ∈ range 816, ⟪mm x, II fun x => u x + f x⟫ * ⟪mm x, II fun x => u x + f x⟫  ⊢ 0 ≤ … + (∑ k ∈ range 816, ⟪mm k, II fun i => u i + f i⟫ * ⟪mm k, II fun i => u i + f i⟫ - e0 * ⟪II fun i => u i + f i, II fun i => u i + f i⟫) -/ linarith
  rw [form₁_add VV1 h t T,form₁_comm (φ:=u),form₁_comm (φ:=f),form₁_add VV1 h t h,form₁_add VV1 h t t,form₁_comm (φ:=u) (ψ:=f)] at c
  --> c : 0 ≤ form₁ VV u u + form₁ VV f u + (form₁ VV f u + form₁ VV f f) + ⟪KO (II (u + f)), II (u + f)⟫
  simp only [map_add,inner_add_left,inner_add_right] at c
  --> c : 0 ≤ … + (⟪KO (II u), II u⟫ + ⟪KO (II f), II u⟫ + (⟪KO (II u), II f⟫ + ⟪KO (II f), II f⟫))
  linarith [a.2 u h,a.2 f t,KO_comm (II u) (II f)]
def alp (u : ℕ) : L2 := eta u+KO (gam u)
theorem alp_d (k) : type_of% (alp.eq_1 k) := id (alp.eq_1 k)
theorem alp_rep (u) : Rep (gg u) (alp u) := ⟨gg_trial u,fun w h => by rw [alp_d,inner_add_left,eta_form u h,gam_d]⟩
theorem SM_in (v k) : SM v k=⟪mm k,gam v⟫ := by simp only [SM,mm_d,sum_inner,real_inner_smul_left,SS_in,real_inner_comm (gam v) (gam _)]
theorem AA_in (u v) : AA u v=⟪alp u,gam v⟫ := by
  unfold AA AAt
  --> ⊢ (if v ≤ u then if v ≤ u then AAf u v else 0 else if u ≤ v then AAf v u else 0) = ⟪alp u, gam v⟫
  refine sym_eq (B:=fun u v => ⟪alp u,gam v⟫) (fun u v _ => ?_) (fun u v => (alp_rep u).comm (alp_rep v)) u v
  --> x✝ : v ≤ u  ⊢ AAf u v = ⟪alp u, gam v⟫
  simp only [AAf,alp_d,inner_add_left,KO_in,SM_in,HH_in,SS_in]; /-> ⊢ ⟪eta u, gam v⟫ - e0 * ⟪gam u, gam v⟫ + ∑ x ∈ range 816, ⟪mm x, gam u⟫ * ⟪mm x, gam v⟫ = ⟪eta u, gam v⟫ + (∑ x ∈ range 816, ⟪mm x, gam u⟫ * ⟪mm x, gam v⟫ - e0 * ⟪gam u, gam v⟫) -/ ring
def ffo (r : ℕ) : Space → ℝ := Σ[k<r+1] FF r k•gg (pm k)
def rho (r : ℕ) : L2 := Σ[k<r+1] FF r k•alp (pm k)
theorem rho_d (k) : type_of% (rho.eq_1 k) := id (rho.eq_1 k)
theorem ff_d (k) : type_of% (ffo.eq_1 k) := id (ffo.eq_1 k)
theorem rho_rep (r) : Rep (ffo r) (rho r) := by rw [ff_d,rho_d]; /-> ⊢ Rep (∑ k ∈ range (r + 1), FF r k • gg (pm k)) (∑ k ∈ range (r + 1), FF r k • alp (pm k)) -/ exact Rep.sum (fun k => alp_rep (pm k)) _ _
theorem FA_in (r v) : FA r v=⟪rho r,gam v⟫ := by simp only [FA,rho_d,sum_inner,real_inner_smul_left,AA_in]
theorem quad_in (n) (a b : ℕ → L2) (x) : quad n (fun i j => ⟪a i,b j⟫) x=⟪Σ[i<n] x i•a i,Σ[i<n] x i•b i⟫ := by
  rw [sum_inner,quad]; simp only [inner_sum,real_inner_smul_left,inner_smul_right]; sci; /-> x✝² : x✝³ ∈ range n;  x✝ : x✝¹ ∈ range n  ⊢ x x✝³ * ⟪a x✝³, b x✝¹⟫ * x x✝¹ = x x✝¹ * (x x✝³ * ⟪a x✝³, b x✝¹⟫) -/ ring
theorem quad_one (n x) : quad n (fun i j => if i=j then 1 else 0) x=Σ[i<n] x i^2 := by rw [quad_tr,tr_diag]; simp [sq]
theorem quad_s (n A B x) : quad n (fun i j => A i j-B i j) x=quad n A x-quad n B x := by simp only [quad_tr,tr_sub]
theorem quad_sq (n m) (A : ℕ → ℕ → ℝ) (x) : quad n (fun i j => Σ[k< m] A i k*A j k) x=Σ[k< m] (Σ[i<n] A i k*x i)^2 := by
  rw [quad_tr,tr_sum]; simp only [tr,sq,sum_mul_sum]; sci; ring
theorem lehm (H : N2.Facts) (C : Crude) {u} (h : Trial u) : Σ[r<922] ⟪rho r,II u⟫^2 ≤ form₁ VV u u+⟪KO (II u),II u⟫ := by
  have a := (Rep.sum rho_rep 922 fun r => -⟪rho r,II u⟫).le C h
  --> a : 0 ≤ form₁ VV u u + ⟪KO (II u), II u⟫ + 2 * ⟪∑ i ∈ range 922, -⟪rho i, II u⟫ • rho i, II u⟫ + ⟪∑ i ∈ range 922, -⟪rho i, II u⟫ • rho i, II (∑ i ∈ range 922, -⟪rho i, II u⟫ • ffo i)⟫
  have b := psd_low (N:=fun i j => (if i=j then 1 else 0)-⟪rho i,II (ffo j)⟫) H.1 (fun i _ j _ => by simp only [RM,one0,FA_in,ff_d,map_sum,map_smul,inner_sum,inner_smul_right,gam_d]) (fun i j => by simp only [(rho_rep i).comm (rho_rep j),eq_comm]) fun r => -⟪rho r,II u⟫
  --> b : 0 ≤ quad 922 (fun i j => (if i = j then 1 else 0) - ⟪rho i, II (ffo j)⟫) fun r => -⟪rho r, II u⟫
  rw [quad_s,quad_in,quad_one] at b
  --> b : 0 ≤ ∑ i ∈ range 922, (-⟪rho i, II u⟫) ^ 2 - ⟪∑ i ∈ range 922, -⟪rho i, II u⟫ • rho i, ∑ i ∈ range 922, -⟪rho i, II u⟫ • II (ffo i)⟫
  rw [sum_inner _ _ (II u)] at a
  --> a : 0 ≤ form₁ VV u u + ⟪KO (II u), II u⟫ + 2 * ∑ i ∈ range 922, ⟪-⟪rho i, II u⟫ • rho i, II u⟫ + …
  simp only [map_sum,map_smul,real_inner_smul_left,neg_mul,sum_neg_distrib,← sq,neg_sq] at a b; /-> a : 0 ≤ form₁ VV u u + ⟪KO (II u), II u⟫ + 2 * -∑ x ∈ range 922, ⟪rho x, II u⟫ ^ 2 + ⟪…, ∑ x ∈ range 922, -⟪rho x, II u⟫ • II (ffo x)⟫;  b : 0 ≤ ∑ x ∈ range 922, ⟪rho x, II u⟫ ^ 2 - … -/ linarith
def bb (i : ℕ) : Space → ℝ := if i<5 then Σ[a<5] OO i a•row a else if i<823 then gg (i-5) else rho (i-823)
theorem II_bb (i) : II (bb i)=if i<5 then Σ[a<5] OO i a•Σ[e<rn a] ex (ro a+e)•gam (eI (ro a+e)) else if i<823 then gam (i-5) else rho (i-823) := by
  unfold bb; split_ifs
  --> h✝ : i < 5  ⊢ II (∑ a ∈ range 5, OO i a • row a) = …
  · simp only [row_d,map_sum,map_smul,gam_d]
  --> h✝¹ : ¬i < 5;  h✝ : i < 823  ⊢ II (gg (i - 5)) = gam (i - 5)
  · rfl
  --> h✝¹ : ¬i < 5;  h✝ : ¬i < 823  ⊢ II ↑↑(rho (i - 823)) = rho (i - 823)
  · rw [II_eq (Lp.memLp _),Lp.toLp_coeFn]
theorem gram (H1 : N1.Facts) (H : N2.Facts) (x) : quad 1745 (fun i j => ⟪II (bb i),II (bb j)⟫) x ≤ 0.999999999*Σ[k<1745] (Σ[i<1745] LL i k*x i)^2 := by
  obtain ⟨w,hw⟩ := H2_in H1
  --> w : ℕ → ↥L2;  hw : ∀ (u v : ℕ), H2 u v = ⟪eta u, eta v⟫ + ⟪w u, w v⟫
  have al (u) (z : L2) : ⟪alp u,z⟫=⟪eta u,z⟫+(Σ[v<818] KK u v*⟪z,gam v⟫)-e0*⟪z,gam u⟫ := by
    rw [alp_d,inner_add_left,KO_in,add_sub_assoc,real_inner_comm z (gam u)]; congr 2
    --> ⊢ ∑ k ∈ range 816, ⟪mm k, gam u⟫ * ⟪mm k, z⟫ = ∑ v ∈ range 818, KK u v * ⟪z, gam v⟫
    simp only [← SM_in,KK,sum_mul]; rw [sum_comm]; /-> ⊢ ∑ x ∈ range 816, SM u x * ⟪mm x, z⟫ = ∑ y ∈ range 816, ∑ x ∈ range 818, SM u y * Mk y x * ⟪z, gam x⟫ -/ simp only [real_inner_comm z,mm_d,inner_sum,inner_smul_right,mul_sum,mul_assoc]
  have g (u v) : GG u v=⟪alp u,alp v⟫+⟪w u,w v⟫ := by
    unfold GG GGt
    --> ⊢ (if v ≤ u then if v ≤ u then GGf u v else 0 else if u ≤ v then GGf v u else 0) = ⟪alp u, alp v⟫ + ⟪w u, w v⟫
    refine sym_eq (B:=fun u v => ⟪alp u,alp v⟫+⟪w u,w v⟫) (fun u v _ => ?_) (fun u v => by simp only [real_inner_comm]) u v
    --> x✝ : v ≤ u  ⊢ GGf u v = ⟪alp u, alp v⟫ + ⟪w u, w v⟫
    rw [real_inner_comm (alp v),al,real_inner_comm (alp u),al u (eta v),eta_comm v u]; simp only [GGf,hw,HH_in,AA_in]; /-> ⊢ ⟪eta u, eta v⟫ + ⟪w u, w v⟫ - e0 * (⟪eta u, gam v⟫ + ⟪alp u, gam v⟫) + ∑ x ∈ range 818, KK u x * ⟪eta v, gam x⟫ + ∑ x ∈ range 818, KK v x * ⟪alp u, gam x⟫ = ⟪eta u, eta v⟫ + ∑ x ∈ range 818, KK u x * ⟪eta v, gam x⟫ - e0 * ⟪eta u, gam v⟫ + ∑ x ∈ range 818, KK v x * ⟪alp u, gam x⟫ - e0 * ⟪alp u, gam v⟫ + ⟪w u, w v⟫ -/ ring
  have b (i v) : BG i v=⟪II (bb i),gam v⟫ := by
    rw [BG,II_bb]; /-> ⊢ (if i < 5 then ∑ a ∈ range 5, OO i a * ∑ e ∈ range (rn a), ex (ro a + e) * SS (eI (ro a + e)) v else if i < 823 then SS (i - 5) v else FA (i - 823) v) = ⟪if i < 5 then ∑ a ∈ range 5, OO i a • ∑ e ∈ range (rn a), ex (ro a + e) • gam (eI (ro a + e)) else if i < 823 then gam (i - 5) else rho (i - 823), gam v⟫ -/ split_ifs <;> simp only [sum_inner,real_inner_smul_left,SS_in,FA_in]
  obtain ⟨o,ho⟩ : ∃ o : ℕ → L2, ∀ i, o i=if i<823 then 0 else Σ[k< i-823+1] FF (i-823) k•w (pm k) := ⟨_,fun _ => rfl⟩
  have p := psd_low (N:=fun i j => 0.999999999*(Σ[k<1745] LL i k*LL j k)-⟪II (bb i),II (bb j)⟫-⟪o i,o j⟫) H.2.2.1 (fun i hi j hj => by
    --> i : ℕ;  hi : i < 1745;  j : ℕ;  hj : j ≤ i
    --> ⊢ GM i j = 0.999999999 * ∑ k ∈ range 1745, LL i k * LL j k - ⟪II (bb i), II (bb j)⟫ - ⟪o i, o j⟫
    rw [GM,sub_sub,trunc (n:=1745) (k:=j+1) (by omega) fun k a _ => by rw [LL0 a,mul_zero],sub_right_inj,GR,II_bb j,ho j]
    split_ifs with c d d
    --> c : j < 5;  d : j < 823
    --> ⊢ ∑ a ∈ range 5, OO j a * ∑ e ∈ range (rn a), ex (ro a + e) * BG i (eI (ro a + e)) = ⟪II (bb i), ∑ a ∈ range 5, OO j a • ∑ e ∈ range (rn a), ex (ro a + e) • gam (eI (ro a + e))⟫ + ⟪o i, 0⟫
    · simp only [inner_sum,inner_smul_right,b,inner_zero_right,add_zero]
    --> c : j < 5;  d : ¬j < 823
    --> ⊢ ∑ a ∈ range 5, OO j a * ∑ e ∈ range (rn a), ex (ro a + e) * BG i (eI (ro a + e)) = ⟪II (bb i), ∑ a ∈ range 5, OO j a • ∑ e ∈ range (rn a), ex (ro a + e) • gam (eI (ro a + e))⟫ + ⟪o i, ∑ k ∈ range (j - 823 + 1), FF (j - 823) k • w (pm k)⟫
    · omega
    --> c : ¬j < 5;  d : j < 823  ⊢ BG i (j - 5) = ⟪II (bb i), gam (j - 5)⟫ + ⟪o i, 0⟫
    · simp only [b,inner_zero_right,add_zero]
    --> c : ¬j < 5;  d : ¬j < 823
    --> ⊢ ∑ k ∈ range (j - 823 + 1), FF (j - 823) k * FG (i - 823) k = ⟪II (bb i), rho (j - 823)⟫ + ⟪o i, ∑ k ∈ range (j - 823 + 1), FF (j - 823) k • w (pm k)⟫
    rw [II_bb,ho,if_neg (by omega),if_neg (by omega),if_neg (by omega),rho.eq_1 (j-823),inner_sum,inner_sum,← sum_add_distrib]; sc k hk
    --> k : ℕ;  hk : k < j - 823 + 1
    --> ⊢ FF (j - 823) k * FG (i - 823) k = ⟪rho (i - 823), FF (j - 823) k • alp (pm k)⟫ + ⟪∑ k ∈ range (i - 823 + 1), FF (i - 823) k • w (pm k), FF (j - 823) k • w (pm k)⟫
    rw [FG,if_pos (by omega),inner_smul_right,inner_smul_right]; simp only [rho_d,sum_inner,real_inner_smul_left,g,mul_add,sum_add_distrib]) (fun i j => by simp only [real_inner_comm,mul_comm]) x
  --> p : 0 ≤ quad 1745 (fun i j => 0.999999999 * ∑ k ∈ range 1745, LL i k * LL j k - ⟪II (bb i), II (bb j)⟫ - ⟪o i, o j⟫) x
  rw [quad_s,quad_s,quad_in _ o,quad_tr,tr_mul,← quad_tr,quad_sq] at p
  --> p : 0 ≤ 0.999999999 * ∑ k ∈ range 1745, (∑ i ∈ range 1745, LL i k * x i) ^ 2 - quad 1745 (fun i j => ⟪II (bb i), II (bb j)⟫) x - ⟪∑ i ∈ range 1745, x i • o i, ∑ i ∈ range 1745, x i • o i⟫
  linarith [real_inner_self_nonneg (x:=Σ[i<1745] x i•o i)]
def fw (i : ℕ) : Space → ℝ := (LL i i)⁻¹•(bb i-∑ j : Fin i, LL i j•fw j)
theorem fw_eq (H : N2.Facts) {i n} (h : i<n) (k : n ≤ 1745) : bb i=Σ[j<n] LL i j•fw j := by
  rw [trunc (k:=i+1) h fun k a _ => by rw [LL0 a,zero_smul],sum_range_succ,fw.eq_1 i,smul_inv_smul₀ (H.2.1 i (by omega)).ne',sum_range]; /-> ⊢ bb i = ∑ i_1, LL i ↑i_1 • fw ↑i_1 + (bb i - ∑ j, LL i ↑j • fw ↑j) -/ abel
theorem fw_rapid (i) (h : i<823) : Rapid (fw i) := by
  induction i using Nat.strong_induction_on with | _ i ih => ?_
  --> ih : ∀ m < i, m < 823 → Rapid (fw m)
  have a (j : Fin i) := ih j j.2 (by omega)
  --> a : ∀ (j : Fin i), Rapid (fw ↑j)
  have b : Rapid (bb i) := by
    rw [bb,if_pos h]; split_ifs
    --> h✝ : i < 5  ⊢ Rapid (∑ a ∈ range 5, OO i a • row a)
    · simp only [row_d,sum_fn,Pi.smul_def,smul_eq_mul]; /-> ⊢ Rapid fun a => ∑ c ∈ range 5, OO i c * ∑ c_1 ∈ range (rn c), ex (ro c + c_1) * gg (eI (ro c + c_1)) a -/ fun_prop
    --> h✝ : ¬i < 5  ⊢ Rapid (gg (i - 5))
    · fun_prop
  rw [fw]; simp only [sum_fn,Pi.smul_def,smul_eq_mul,Pi.sub_def]; /-> ⊢ Rapid fun i_1 => (LL i i)⁻¹ * (bb i i_1 - ∑ c, LL i ↑c * fw (↑c) i_1) -/ fun_prop
theorem onto (H : N2.Facts) (n) (h : n ≤ 1745) (y : ℕ → ℝ) : ∃ x : ℕ → ℝ, ∀ k<n, Σ[i<n] LL i k*x i=y k := by
  induction n generalizing y with
  --> h : 0 ≤ 1745  ⊢ ∃ x, ∀ k < 0, ∑ i ∈ range 0, LL i k * x i = y k
  | zero => exact ⟨0,by simp⟩
  | succ n ih =>
    --> ih : n ≤ 1745 → ∀ (y : ℕ → ℝ), ∃ x, ∀ k < n, ∑ i ∈ range n, LL i k * x i = y k;  h : n + 1 ≤ 1745
    --> ⊢ ∃ x, ∀ k < n + 1, ∑ i ∈ range (n + 1), LL i k * x i = y k
    obtain ⟨x,a⟩ := ih (by omega) fun k => y k-LL n k*(y n/LL n n)
    --> x : ℕ → ℝ;  a : ∀ k < n, ∑ i ∈ range n, LL i k * x i = y k - LL n k * (y n / LL n n)
    refine ⟨fun i => if i<n then x i else y n/LL n n,fun k hk => ?_⟩
    --> k : ℕ;  hk : k < n + 1
    --> ⊢ ∑ i ∈ range (n + 1), LL i k * (fun i => if i < n then x i else y n / LL n n) i = y k
    beta_reduce; rw [sum_range_succ,if_neg (by omega),sum_congr rfl fun i hi => by rw [if_pos (mem_range.1 hi)]]
    --> ⊢ ∑ i ∈ range n, LL i k * x i + LL n k * (y n / LL n n) = y k
    rcases (Nat.le_of_lt_succ hk).lt_or_eq with b|rfl
    --> b : k < n
    · rw [a k b]; /-> ⊢ y k - LL n k * (y n / LL n n) + LL n k * (y n / LL n n) = y k -/ ring
    --> ih : k ≤ 1745 → ∀ (y : ℕ → ℝ), ∃ x, ∀ k_1 < k, ∑ i ∈ range k, LL i k_1 * x i = y k_1
    --> h : k + 1 ≤ 1745;  a : ∀ k_1 < k, ∑ i ∈ range k, LL i k_1 * x i = y k_1 - LL k k_1 * (y k / LL k k)
    --> hk : k < k + 1  ⊢ ∑ i ∈ range k, LL i k * x i + LL k k * (y k / LL k k) = y k
    · rw [sum_eq_zero fun i hi => by rw [LL0 (mem_range.1 hi),zero_mul],zero_add,mul_div_cancel₀ _ (H.2.1 k h).ne']
theorem gram2 (H1 : N1.Facts) (H : N2.Facts) (y) : quad 1745 (fun i j => ⟪II (fw i),II (fw j)⟫) y ≤ 0.999999999*Σ[k<1745] y k^2 := by
  obtain ⟨x,a⟩ := onto H _ le_rfl y
  --> x : ℕ → ℝ;  a : ∀ k < 1745, ∑ i ∈ range 1745, LL i k * x i = y k
  have g := gram H1 H x
  --> g : quad 1745 (fun i j => ⟪II (bb i), II (bb j)⟫) x ≤ 0.999999999 * ∑ k ∈ range 1745, (∑ i ∈ range 1745, LL i k * x i) ^ 2
  have e : Σ[i<1745] x i•II (bb i)=Σ[i<1745] y i•II (fw i) := by
    rw [sum_congr rfl fun i hi => by rw [fw_eq H (mem_range.1 hi) le_rfl]]
    --> ⊢ ∑ i ∈ range 1745, x i • II (∑ j ∈ range 1745, LL i j • fw j) = ∑ i ∈ range 1745, y i • II (fw i)
    simp only [map_sum,map_smul,smul_sum,smul_smul]; rw [sum_comm]; sc k hk; /-> k : ℕ;  hk : k < 1745  ⊢ ∑ x_1 ∈ range 1745, (x x_1 * LL x_1 k) • II (fw k) = y k • II (fw k) -/ simp only [← a k hk,sum_smul,mul_comm]
  rw [quad_in] at g ⊢; rw [e] at g; refine g.trans (le_of_eq ?_); congr 1; sc k hk; /-> g : ⟪∑ i ∈ range 1745, y i • II (fw i), ∑ i ∈ range 1745, y i • II (fw i)⟫ ≤ …;  k : ℕ;  hk : k < 1745  ⊢ (∑ i ∈ range 1745, LL i k * x i) ^ 2 = y k ^ 2 -/ rw [a k hk]
theorem hp_le (H : N2.Facts) (C : Crude) {u} (h : Trial u) : e0*⟪II u,II u⟫+quad 1745 HP (fun p => ⟪II (fw p),II u⟫) ≤ form₁ VV u u := by
  have x (p k) : XX p k=Σ[v<818] Mk k v*LL (v+5) p := by unfold XX; sc v hv; split_ifs with a; /-> v : ℕ;  hv : v < 818;  a : v + 5 < p  ⊢ 0 = Mk k v * LL (v + 5) p -/ exacts [by rw [LL0 a,mul_zero],rfl]
  have e : HP=fun p q => (Σ[r<922] LR p r*LR q r)-Σ[k<816] XX p k*XX q k := by
    ext p q; unfold HP HPt
    --> p q : ℕ  ⊢ (if q ≤ p then if q ≤ p then HPf p q else 0 else if p ≤ q then HPf q p else 0) = …
    refine sym_eq (B:=fun p q => (Σ[r<922] LR p r*LR q r)-Σ[k<816] XX p k*XX q k) (fun p q _ => ?_) (fun _ _ => by simp only [mul_comm]) p q
    --> x✝ : q ≤ p  ⊢ HPf p q = ∑ r ∈ range 922, LR p r * LR q r - ∑ k ∈ range 816, XX p k * XX q k
    unfold HPf; congr 1
    --> ⊢ (∑ r ∈ range 922, if 823 + r < p then 0 else LR p r * LR q r) = ∑ r ∈ range 922, LR p r * LR q r
    · sc r hr; split_ifs with a; /-> r : ℕ;  hr : r < 922;  a : 823 + r < p  ⊢ 0 = LR p r * LR q r -/ exacts [by rw [LR,LL0 a,zero_mul],rfl]
    --> ⊢ (if p < 823 then ∑ k ∈ range 816, XX p k * XX q k else 0) = ∑ k ∈ range 816, XX p k * XX q k
    split_ifs; /-> h✝ : p < 823  ⊢ ∑ k ∈ range 816, XX p k * XX q k = ∑ k ∈ range 816, XX p k * XX q k -/ rfl
    --> h✝ : ¬p < 823  ⊢ 0 = ∑ k ∈ range 816, XX p k * XX q k
    exact (sum_eq_zero fun k _ => by rw [x,sum_eq_zero fun v hv => by rw [LL0 (by grind),mul_zero],zero_mul]).symm
  have b (i) (hi : i<1745) : Σ[p<1745] LL i p*⟪II (fw p),II u⟫=⟪II (bb i),II u⟫ := by simp only [fw_eq H hi le_rfl,map_sum,map_smul,sum_inner,real_inner_smul_left]
  have : quad 1745 HP (fun p => ⟪II (fw p),II u⟫)=(Σ[r<922] ⟪rho r,II u⟫^2)-Σ[k<816] ⟪mm k,II u⟫^2 := by
    rw [e,quad_s,quad_sq,quad_sq]; congr 1 <;> sc k hk <;> congr 1
    --> k : ℕ;  hk : k < 922  ⊢ ∑ i ∈ range 1745, LR i k * ⟪II (fw i), II u⟫ = ⟪rho k, II u⟫
    · simp only [LR]; /-> ⊢ ∑ i ∈ range 1745, LL (823 + k) i * ⟪II (fw i), II u⟫ = ⟪rho k, II u⟫ -/ rw [b _ (by omega),II_bb,if_neg (by omega),if_neg (by omega),Nat.add_sub_cancel_left]
    --> k : ℕ;  hk : k < 816  ⊢ ∑ i ∈ range 1745, XX i k * ⟪II (fw i), II u⟫ = ⟪mm k, II u⟫
    simp only [x,sum_mul,mm_d,sum_inner,real_inner_smul_left,mul_assoc]; rw [sum_comm]; sc v hv
    --> v : ℕ;  hv : v < 818
    --> ⊢ ∑ x ∈ range 1745, Mk k v * (LL (v + 5) x * ⟪II (fw x), II u⟫) = Mk k v * ⟪gam v, II u⟫
    rw [← mul_sum,b _ (by omega),II_bb,if_neg (by omega),if_pos (by omega),Nat.add_sub_cancel]
  have l := lehm H C h; simp only [KO_in,← sq] at l; /-> l : ∑ r ∈ range 922, ⟪rho r, II u⟫ ^ 2 ≤ form₁ VV u u + (∑ x ∈ range 816, ⟪mm x, II u⟫ ^ 2 - e0 * ⟪II u, II u⟫) -/ linarith
open Topology in
theorem near (n M) (v : ℕ → L2) : ∀ᶠ w in 𝓝 v, (∀ y, quad n (fun i j => ⟪w i,w j⟫) y ≤ quad n (fun i j => ⟪v i,v j⟫) y+1e-9*Σ[k<n] y k^2) ∧ ∀ z : L2, quad n M (fun p => ⟪w p,z⟫) ≤ quad n M (fun p => ⟪v p,z⟫)+1e-9*⟪z,z⟫ := by
  have k (f : (ℕ → L2) → ℝ) (c : Continuous f) (z : f v=0) : ∀ᶠ w in 𝓝 v, f w ≤ 1e-9 := (c.tendsto v).eventually_le_const (by rw [z]; /-> f : (ℕ → ↥L2) → ℝ;  c : Continuous f;  z : f v = 0  ⊢ 0 < 1e-9 -/ norm_num)
  filter_upwards [k (fun w => Σ[i<n] Σ[j<n] |⟪w i,w j⟫-⟪v i,v j⟫|) (by fun_prop) (by simp),k (fun w => Σ[i<n] Σ[j<n] |M i j| *(‖w i-v i‖*‖w j‖+‖v i‖*‖w j-v j‖)) (by fun_prop) (by simp)] with w a b
  --> w : ℕ → ↥L2;  a : ∑ i ∈ range n, ∑ j ∈ range n, |⟪w i, w j⟫ - ⟪v i, v j⟫| ≤ 1e-9
  --> b : ∑ i ∈ range n, ∑ j ∈ range n, |M i j| * (‖w i - v i‖ * ‖w j‖ + ‖v i‖ * ‖w j - v j‖) ≤ 1e-9
  constructor
  --> ⊢ ∀ (y : ℕ → ℝ), …
  · intro y; grw [← a]; simp only [quad,sum_mul,← sum_add_distrib]; sle i hi; sle j hj
    --> y : ℕ → ℝ;  i : ℕ;  hi : i < n;  j : ℕ;  hj : j < n
    --> ⊢ y i * ⟪w i, w j⟫ * y j ≤ y i * ⟪v i, v j⟫ * y j + |⟪w i, w j⟫ - ⟪v i, v j⟫| * ∑ k ∈ range n, y k ^ 2
    have s (i) (h : i<n) : y i^2 ≤ Σ[k<n] y k^2 := single_le_sum (f:=fun k => y k^2) (fun _ _ => sq_nonneg _) (mem_range.2 h)
    have t : |y i*y j| ≤ Σ[k<n] y k^2 := abs_le.2 ⟨by nlinarith [s i hi,s j hj,sq_nonneg (y i+y j)],by nlinarith [s i hi,s j hj,sq_nonneg (y i-y j)]⟩
    grw [← t,← abs_mul,← le_abs_self]; /-> ⊢ y i * ⟪w i, w j⟫ * y j ≤ y i * ⟪v i, v j⟫ * y j + (⟪w i, w j⟫ - ⟪v i, v j⟫) * (y i * y j) -/ linarith
  --> ⊢ ∀ (z : ↥L2), (quad n M fun p => ⟪w p, z⟫) ≤ (quad n M fun p => ⟪v p, z⟫) + 1e-9 * ⟪z, z⟫
  · intro z; rw [real_inner_self_eq_norm_sq]; grw [← b]; simp only [quad,sum_mul,← sum_add_distrib]; sle i hi; sle j hj
    --> z : ↥L2;  i : ℕ;  hi : i < n;  j : ℕ;  hj : j < n
    --> ⊢ ⟪w i, z⟫ * M i j * ⟪w j, z⟫ ≤ ⟪v i, z⟫ * M i j * ⟪v j, z⟫ + |M i j| * (‖w i - v i‖ * ‖w j‖ + ‖v i‖ * ‖w j - v j‖) * ‖z‖ ^ 2
    have t (a b : L2) : M i j*⟪a,z⟫*⟪b,z⟫ ≤ |M i j| *(‖a‖*‖z‖)*(‖b‖*‖z‖) := by
      refine (le_abs_self _).trans ?_; rw [abs_mul,abs_mul]; /-> ⊢ |M i j| * |⟪a, z⟫| * |⟪b, z⟫| ≤ |M i j| * (‖a‖ * ‖z‖) * (‖b‖ * ‖z‖) -/ gcongr <;> exact abs_real_inner_le_norm _ _
    have x := t (w i-v i) (w j); have y := t (v i) (w j-v j); rw [inner_sub_left] at x y; /-> x : M i j * (⟪w i, z⟫ - ⟪v i, z⟫) * ⟪w j, z⟫ ≤ |M i j| * (‖w i - v i‖ * ‖z‖) * (‖w j‖ * ‖z‖);  y : M i j * ⟪v i, z⟫ * (⟪w j, z⟫ - ⟪v j, z⟫) ≤ |M i j| * (‖v i‖ * ‖z‖) * (‖w j - v j‖ * ‖z‖) -/ linarith
theorem dense (v : L2) {ε} (h : 0<ε) : ∃ f, Rapid f ∧ dist v (II f)<ε := by
  obtain ⟨f,a,b,c,d⟩ := (Lp.memLp v).exists_hasCompactSupport_eLpNorm_sub_le (by simp) (ε:=ENNReal.ofReal (ε/2)) (by simpa using h)
  --> f : Space → ℝ;  a : HasCompactSupport f;  b : eLpNorm (↑↑v - f) 2 volume ≤ ENNReal.ofReal (ε / 2)
  --> c : Continuous f;  d : MemLp f 2 volume
  refine ⟨f,⟨c.measurable,fun n => ?_⟩,?_⟩
  --> n : ℕ  ⊢ ∃ C, ∀ (x : Space), (1 + ‖x‖) ^ n * |f x| ≤ C
  · obtain ⟨C,h⟩ := Continuous.bddAbove_range_of_hasCompactSupport (f:=fun x => (1+‖x‖)^n*|f x|) (by fun_prop) a.abs.mul_left
    --> C : ℝ;  h : C ∈ upperBounds (Set.range fun x => (1 + ‖x‖) ^ n * |f x|)
    exact ⟨C,fun x => h ⟨x,rfl⟩⟩
  --> ⊢ dist v (II f) < ε
  rw [II_eq d,dist_eq_norm,← Lp.toLp_coeFn v (Lp.memLp v),← MemLp.toLp_sub,Lp.norm_toLp]
  --> ⊢ (eLpNorm (↑↑v - f) 2 volume).toReal < ε
  linarith [ENNReal.toReal_le_of_le_ofReal (by positivity) b]
theorem one (H1 : N1.Facts) (H : N2.Facts) (C : Crude) : ∃ e, Frame e ∧ (∀ y, quad 1745 (fun i j => ∫ x, e i x*e j x) y ≤ Σ[k<1745] y k^2) ∧ ∀ u, Test u → (e0-1e-9)*(∫ x, u x^2)+quad 1745 HP (fun p => ∫ x, e p x*u x) ≤ form₁ VV u u := by
  have c : (fun p => II (fw p)) ∈ closure (Set.univ.pi fun p => II '' {f | Rapid f ∧ (p<823 → f=fw p)}) := by
    rw [closure_pi_set]; intro p _; by_cases h : p<823
    --> p : ℕ;  a✝ : p ∈ Set.univ;  h : p < 823
    --> ⊢ (fun p => II (fw p)) p ∈ (fun i => closure (⇑II '' {f | Rapid f ∧ (i < 823 → f = fw i)})) p
    · exact subset_closure ⟨_,⟨fw_rapid p h,fun _ => rfl⟩,rfl⟩
    --> p : ℕ;  a✝ : p ∈ Set.univ;  h : ¬p < 823
    --> ⊢ (fun p => II (fw p)) p ∈ (fun i => closure (⇑II '' {f | Rapid f ∧ (i < 823 → f = fw i)})) p
    refine Metric.mem_closure_iff.2 fun ε a => ?_
    --> ε : ℝ;  a : ε > 0
    --> ⊢ ∃ b ∈ ⇑II '' {f | Rapid f ∧ (p < 823 → f = fw p)}, dist ((fun p => II (fw p)) p) b < ε
    obtain ⟨f,a,b⟩ := dense (II (fw p)) a
    --> f : Space → ℝ;  a : Rapid f;  b : dist (II (fw p)) (II f) < ε
    exact ⟨_,⟨f,⟨a,fun x => (h x).elim⟩,rfl⟩,b⟩
  obtain ⟨w,a,b,d⟩ := ((mem_closure_iff_frequently.1 c).and_eventually (near 1745 HP _)).exists
  --> w : ℕ → ↥L2;  a : w ∈ Set.univ.pi fun p => ⇑II '' {f | Rapid f ∧ (p < 823 → f = fw p)}
  --> b : ∀ (y : ℕ → ℝ), quad 1745 (fun i j => ⟪w i, w j⟫) y ≤ quad 1745 (fun i j => ⟪II (fw i), II (fw j)⟫) y + 1e-9 * ∑ k ∈ range 1745, y k ^ 2
  --> d : ∀ (z : ↥L2), (quad 1745 HP fun p => ⟪w p, z⟫) ≤ (quad 1745 HP fun p => ⟪II (fw p), z⟫) + 1e-9 * ⟪z, z⟫
  choose e r s using fun p => a p trivial
  --> e : ℕ → Space → ℝ;  r : ∀ (p : ℕ), e p ∈ {f | Rapid f ∧ (p < 823 → f = fw p)}
  --> s : ∀ (p : ℕ), II (e p) = w p
  refine ⟨e,⟨fun p => (r p).1,fun l h => ?_,fun v h => ?_⟩,fun y => ?_,fun u h => ?_⟩
  --> l : ℕ;  h : l < 5  ⊢ e l = ∑ a ∈ range 5, OO l a • row a
  · have := fw_eq H h (by omega); rw [bb,if_pos h] at this
    --> this : ∑ a ∈ range 5, OO l a • row a = ∑ j ∈ range 5, LL l j • fw j
    rw [(r l).2 (by omega),this,sum_eq_single_of_mem l (mem_range.2 h) fun j _ a => by simp [LL,h,a.symm]]; /-> ⊢ fw l = LL l l • fw l -/ simp [LL,h,one0]
  --> v : ℕ;  h : v < 818  ⊢ gg v = ∑ p ∈ range 823, LL (v + 5) p • e p
  · have := fw_eq H (i:=v+5) (n:=823) (by omega) (by omega); rw [bb,if_neg (by omega),if_pos (by omega),Nat.add_sub_cancel] at this
    --> this : gg v = ∑ j ∈ range 823, LL (v + 5) j • fw j
    rw [this]; sc p hp; /-> p : ℕ;  hp : p < 823  ⊢ LL (v + 5) p • fw p = LL (v + 5) p • e p -/ rw [(r p).2 hp]
  --> y : ℕ → ℝ  ⊢ quad 1745 (fun i j => ∫ (x : Space), e i x * e j x) y ≤ ∑ k ∈ range 1745, y k ^ 2
  · simp only [← II_in (r _).1.decays₂ (r _).1.decays₂,s]; /-> ⊢ quad 1745 (fun i j => ⟪w i, w j⟫) y ≤ ∑ k ∈ range 1745, y k ^ 2 -/ linarith [b y,gram2 H1 H y]
  --> u : Space → ℝ;  h : Test u
  · simp only [← II_in (r _).1.decays₂ h.decays₂,s,sq,← II_in h.decays₂ h.decays₂]; /-> ⊢ ((e0 - 1e-9) * ⟪II u, II u⟫ + quad 1745 HP fun p => ⟪w p, II u⟫) ≤ form₁ VV u u -/ linarith [d (II u),hp_le H C h.trial]
end
end W
end

-- Module N6
def N6.Facts : Prop :=
  (∀ «c» : ℕ, «c» < (4 : ℕ) → (Numerics.psd (204 : ℕ) fun «p» «q» : ℕ => (Numerics.«hP» «c» «p» «q»))) ∧
  (Numerics.«e0» ≤ (((-(1 : ℝ)) / (2 : ℝ)) - (∑ «c» ∈ Finset.range (4 : ℕ), (((Numerics.«nz» «c») / (8 : ℝ)) * (Numerics.«heps» «c»))))) ∧
  True
section

end

-- Module Crude
section
namespace W.Cr
open Finset Numerics QM MeasureTheory Real
open scoped RealInnerProductSpace
set_option maxHeartbeats 200000
attribute [local irreducible] Finset.sum Finset.range
noncomputable section
theorem bp {g : Space → ℝ} (hg : ContDiff ℝ (⊤:ℕ∞) g) (c : Space) (r : ℝ) (k) : r*(∫ ω, ω k*pd ω g (c+r•ω) ∂solidAngle)+2*∫ ω, ω k*g (c+r•ω) ∂solidAngle=∫ ω, r*pd (unit k) g (c+r•ω) ∂solidAngle := by
  have a := solidAngle_by_parts (f:=fun ω => g (c+r•ω)) (by fun_prop) (unit k)
  --> a : ∫ (ω : Space), pd (unit k) (fun ω => g (c + r • ω)) ω - ⟪unit k, ω⟫ * (pd ω (fun ω => g (c + r • ω)) ω + 2 * g (c + r • ω)) ∂solidAngle = 0
  have p (v ω) : pd v (fun ω => g (c+r•ω)) ω=r*pd v g (c+r•ω) := by
    have : HasFDerivAt (fun ω => g (c+r•ω)) _ ω := (hg.differentiable (by simp) _).hasFDerivAt.comp ω (((hasFDerivAt_id (𝕜:=ℝ) ω).const_smul r).const_add c)
    --> this : HasFDerivAt (fun ω => g (c + r • ω)) (fderiv ℝ g (c + r • ω) ∘SL (r • ContinuousLinearMap.id ℝ Space)) ω
    simp [pd,this.fderiv]
  have := hg.continuous; have := hg.continuous_fderiv (by simp)
  --> this✝ : Continuous g;  this : Continuous (fderiv ℝ g)
  rw [← integral_const_mul,← integral_const_mul,← integral_add,eq_comm,← sub_eq_zero,← integral_sub,← a]
  --> ⊢ ∫ (a : Space), r * pd (unit k) g (c + r • a) - (r * (a.ofLp k * pd a g (c + r • a)) + 2 * (a.ofLp k * g (c + r • a))) ∂solidAngle = ∫ (ω : Space), pd (unit k) (fun ω => g (c + r • ω)) ω - ⟪unit k, ω⟫ * (pd ω (fun ω => g (c + r • ω)) ω + 2 * g (c + r • ω)) ∂solidAngle
  · congr 1; ext ω; simp only [p]; simp [unit,EuclideanSpace.inner_single_left]; /-> ω : Space  ⊢ r * (ω.ofLp k * pd ω g (c + r • ω)) + 2 * (ω.ofLp k * g (c + r • ω)) = ω.ofLp k * (r * pd ω g (c + r • ω) + 2 * g (c + r • ω)) -/ ring
  --> ⊢ Integrable (fun ω => r * pd (unit k) g (c + r • ω)) solidAngle
  all_goals apply integrable_solidAngle; (try unfold pd); fun_prop
theorem mv {f : Space → ℝ} (hf : ContDiff ℝ (⊤:ℕ∞) f) (h : ∀ x, lap f x=0) (c : Space) (r : ℝ) : ∫ ω, f (c+r•ω) ∂solidAngle=∫ _, f c ∂solidAngle := by
  have s (v) := Harmonic.smooth_pd hf v
  --> s : ∀ (v : Space), ContDiff ℝ (↑⊤) (pd v f)
  let N (r : ℝ) := ∑ k : Fin 3, ∫ ω, ω k*pd (unit k) f (c+r•ω) ∂solidAngle
  let K (r : ℝ) := ∑ k : Fin 3, ∫ ω, ω k*pd ω (pd (unit k) f) (c+r•ω) ∂solidAngle
  have a (r) : HasDerivAt N (K r) r := HasDerivAt.fun_sum fun k _ => PartialWave.hasDerivAt_mean (by fun_prop) (s _) c r
  have b (r) : r*K r+2*N r=0 := by
    simp only [K,N,mul_sum,← sum_add_distrib,bp (s _)]
    --> ⊢ ∑ x, ∫ (ω : Space), r * pd (unit x) (pd (unit x) f) (c + r • ω) ∂solidAngle = 0
    rw [← integral_finsetSum _ fun k _ => integrable_solidAngle (by have := (Harmonic.smooth_pd (s (unit k)) (unit k)).continuous; /-> k : Fin 3;  x✝ : k ∈ univ;  this : Continuous (pd (unit k) (pd (unit k) f))  ⊢ Continuous fun ω => r * pd (unit k) (pd (unit k) f) (c + r • ω) -/ fun_prop)]
    --> ⊢ ∫ (a : Space), ∑ i, r * pd (unit i) (pd (unit i) f) (c + r • a) ∂solidAngle = 0
    unfold lap at h; /-> h : ∀ (x : Space), ∑ k, pd (unit k) (pd (unit k) f) x = 0 -/ simp only [← mul_sum,h,mul_zero,integral_zero]
  have k {g : ℝ → ℝ} (h : ∀ r, HasDerivAt g 0 r) (r) : g r=g 0 := is_const_of_deriv_eq_zero (fun r => (h r).differentiableAt) (fun r => (h r).deriv) r 0
  have z (r) : N r=0 := by
    have := k (g:=fun r => r*(r*N r)) (fun r => ((hasDerivAt_id' r).fun_mul ((hasDerivAt_id' r).fun_mul (a r))).congr_deriv (by linear_combination r*b r)) r
    --> this : r * (r * N r) = 0 * (0 * N 0)
    by_cases e : r=0
    --> e : r = 0
    · subst e; /-> this : 0 * (0 * N 0) = 0 * (0 * N 0)  ⊢ N 0 = 0 -/ linarith [b 0]
    --> e : ¬r = 0
    · simpa [e] using this
  have := k (fun r => (PartialWave.hasDerivAt_mean (Y:=fun _ => 1) continuous_const hf c r).congr_deriv (by
    --> ⊢ ∫ (ω : Space), 1 * pd ω f (c + r • ω) ∂solidAngle = 0
    rw [← z r]; simp only [N]; rw [← integral_finsetSum _ fun k _ => integrable_solidAngle (by have := (s (unit k)).continuous; /-> k : Fin 3;  x✝ : k ∈ univ;  this : Continuous (pd (unit k) f)  ⊢ Continuous fun ω => ω.ofLp k * pd (unit k) f (c + r • ω) -/ fun_prop)]
    --> ⊢ … = ∫ (a : Space), ∑ i, a.ofLp i * pd (unit i) f (c + r • a) ∂solidAngle
    congr 1; ext ω; rw [one_mul,Sphere.pd_eq_sum])) r
  --> this : ∫ (ω : Space), 1 * f (c + r • ω) ∂solidAngle = ∫ (ω : Space), 1 * f (c + 0 • ω) ∂solidAngle
  simpa only [one_mul,zero_smul,add_zero] using this
theorem Ys (l m) (C : Space) : Slow fun x => solidHarmonic l m (x-C) := by have := tempered_solidHarmonic l m; /-> this : Tempered (solidHarmonic l m) -/ fun_prop
theorem gm {p} (h : 0<p) (P C l m) : ∫ x, Gs p P x*solidHarmonic l m (x-C)=√(π/p)^3*solidHarmonic l m (P-C) := by
  have k (f : Space → ℝ) (i : Slow fun x => f (x-C)) : ∫ x, Gs p P x*f (x-C)=∫ r in Set.Ioi (0:ℝ), r^2*(exp (-p*r^2)*∫ ω, f (P-C+r•ω) ∂solidAngle) := by
    rw [← integral_add_left_eq_self _ P,integral_radius_solidAngle (((Gs_trial h).rapid.mul_slow i).integrable.comp_add_left P)]; congr 1; ext r; congr 1
    --> r : ℝ  ⊢ ∫ (ω : Space), Gs p P (P + r • ω) * f (P + r • ω - C) ∂solidAngle = rexp (-p * r ^ 2) * …
    rw [← integral_const_mul]; refine solidAngle_congr fun ω h => ?_; /-> ω : Space;  h : ‖ω‖ = 1  ⊢ Gs p P (P + r • ω) * f (P + r • ω - C) = rexp (-p * r ^ 2) * f (P - C + r • ω) -/ simp [Gs,norm_smul,h,add_sub_right_comm]
  rw [← Gs_int h P,← integral_mul_const,k _ (Ys l m C),k (fun _ => solidHarmonic l m (P-C)) (by fun_prop)]
  --> ⊢ ∫ (r : ℝ) in Set.Ioi 0, r ^ 2 * (rexp (-p * r ^ 2) * ∫ (ω : Space), solidHarmonic l m (P - C + r • ω) ∂solidAngle) = ∫ (r : ℝ) in Set.Ioi 0, r ^ 2 * (rexp (-p * r ^ 2) * ∫ (ω : Space), solidHarmonic l m (P - C) ∂solidAngle)
  simp only [mv (contDiff_solidHarmonic l m) (lap_solidHarmonic l m)]
def J (a b : ℝ) : ℕ → ℝ | 0 => 1 | k+1 => ∫ r in Set.Ioi 0, r^k*(exp (-a*r)*exp (-b*r^2))
section
variable {a b : ℝ} (ha : 0 ≤ a) (h : 0<b)
include ha h
theorem Ji (k : ℕ) : IntegrableOn (fun r => r^k*(exp (-a*r)*exp (-b*r^2))) (Set.Ioi 0) := by
  refine Integrable.mono' (integrableOn_rpow_mul_exp_neg_mul_sq h (s:=k) (by linarith [k.cast_nonneg (α:=ℝ)])) (by fun_prop) (ae_restrict_of_forall_mem measurableSet_Ioi fun r (p : 0<r) => ?_)
  --> r : ℝ;  p : 0 < r  ⊢ ‖r ^ k * (rexp (-a * r) * rexp (-b * r ^ 2))‖ ≤ r ^ ↑k * rexp (-b * r ^ 2)
  rw [norm_of_nonneg (by positivity),rpow_natCast]; grw [show -a*r ≤ 0 by nlinarith]; /-> ⊢ r ^ k * (rexp 0 * rexp (-b * r ^ 2)) ≤ r ^ k * rexp (-b * r ^ 2) -/ simp
theorem J0 (k) : 0<J a b k := by
  rcases k with _|k; /-> ⊢ 0 < J a b 0 -/ exact one_pos
  --> ⊢ 0 < J a b (k + 1)
  rw [J,setIntegral_pos_iff_support_of_nonneg_ae (ae_restrict_of_forall_mem measurableSet_Ioi fun r (p : 0<r) => by dsimp; positivity) (Ji ha h k),Set.inter_eq_right.2 fun r (p : r ∈ Set.Ioi 0) => by simp [p.out.ne']]; /-> ⊢ 0 < volume (Set.Ioi 0) -/ simp
theorem Jr (k) : (max k 1:ℕ)*J a b k=a*J a b (k+1)+2*b*J a b (k+1+1) := by
  have i (c k) := (Ji ha h k).const_mul c
  --> i : ∀ (c : ℝ) (k : ℕ), Integrable (fun x => c * (x ^ k * (rexp (-a * x) * rexp (-b * x ^ 2)))) (volume.restrict (Set.Ioi 0))
  have d (r) (_ : r ∈ Set.Ici (0:ℝ)) : HasDerivAt (fun r => r^k*(exp (-a*r)*exp (-b*r^2))) (k*(r^(k-1)*(exp (-a*r)*exp (-b*r^2)))-(a*(r^k*(exp (-a*r)*exp (-b*r^2)))+2*b*(r^(k+1)*(exp (-a*r)*exp (-b*r^2))))) r :=
    ((hasDerivAt_pow k r).fun_mul (((hasDerivAt_id' r).const_mul _).exp.fun_mul ((hasDerivAt_pow 2 r).const_mul _).exp)).congr_deriv (by norm_num; /-> r : ℝ;  x✝ : r ∈ Set.Ici 0  ⊢ ↑k * r ^ (k - 1) * (rexp (-(a * r)) * rexp (-(b * r ^ 2))) + r ^ k * (-(rexp (-(a * r)) * a * rexp (-(b * r ^ 2))) + -(rexp (-(a * r)) * (rexp (-(b * r ^ 2)) * (b * (2 * r))))) = ↑k * (r ^ (k - 1) * (rexp (-(a * r)) * rexp (-(b * r ^ 2)))) - (a * (r ^ k * (rexp (-(a * r)) * rexp (-(b * r ^ 2)))) + 2 * b * (r ^ (k + 1) * (rexp (-(a * r)) * rexp (-(b * r ^ 2))))) -/ ring)
  have u := (i a k).fun_add (i (2*b) (k+1)); have v := (i k (k-1)).sub' u
  --> u : Integrable (fun i => a * (i ^ k * (rexp (-a * i) * rexp (-b * i ^ 2))) + 2 * b * (i ^ (k + 1) * (rexp (-a * i) * rexp (-b * i ^ 2)))) (volume.restrict (Set.Ioi 0))
  --> v : Integrable (fun a_1 => ↑k * (a_1 ^ (k - 1) * (rexp (-a * a_1) * rexp (-b * a_1 ^ 2))) - (a * (a_1 ^ k * (rexp (-a * a_1) * rexp (-b * a_1 ^ 2))) + 2 * b * (a_1 ^ (k + 1) * (rexp (-a * a_1) * rexp (-b * a_1 ^ 2))))) (volume.restrict (Set.Ioi 0))
  have := integral_Ioi_of_hasDerivAt_of_tendsto' d v (tendsto_zero_of_hasDerivAt_of_integrableOn_Ioi (fun r h => d r h.out.le) v (Ji ha h k))
  --> this : ∫ (x : ℝ) in Set.Ioi 0, ↑k * (x ^ (k - 1) * (rexp (-a * x) * rexp (-b * x ^ 2))) - (a * (x ^ k * (rexp (-a * x) * rexp (-b * x ^ 2))) + 2 * b * (x ^ (k + 1) * (rexp (-a * x) * rexp (-b * x ^ 2)))) = 0 - 0 ^ k * (rexp (-a * 0) * rexp (-b * 0 ^ 2))
  rw [integral_sub (i _ _) u,integral_add (i _ _) (i _ _)] at this; simp only [integral_const_mul] at this
  --> this : (↑k * ∫ (a_1 : ℝ) in Set.Ioi 0, a_1 ^ (k - 1) * (rexp (-a * a_1) * rexp (-b * a_1 ^ 2))) - ((a * ∫ (a_1 : ℝ) in Set.Ioi 0, a_1 ^ k * (rexp (-a * a_1) * rexp (-b * a_1 ^ 2))) + 2 * b * ∫ (a_1 : ℝ) in Set.Ioi 0, a_1 ^ (k + 1) * (rexp (-a * a_1) * rexp (-b * a_1 ^ 2))) = …
  cases k <;> simp [J] at this ⊢ <;> linarith
end
theorem Jg {b} (h : 0<b) (l) : J 0 b (2*l+1)=gmo l b := by
  induction l with
  --> ⊢ J 0 b (2 * 0 + 1) = gmo 0 b
  | zero => rw [gmo]; /-> ⊢ J 0 b (2 * 0 + 1) = if 0 = 0 then √(π / b) / 2 else (2 * ↑0 - 1) / (2 * b) * gmo (0 - 1) b -/ simpa [J] using integral_gaussian_Ioi b
  | succ l ih =>
    --> ih : J 0 b (2 * l + 1) = gmo l b  ⊢ J 0 b (2 * (l + 1) + 1) = gmo (l + 1) b
    have := Jr le_rfl h (2*l+1); rw [max_eq_left (by omega),ih] at this
    --> this : ↑(2 * l + 1) * gmo l b = 0 * J 0 b (2 * l + 1 + 1) + 2 * b * J 0 b (2 * l + 1 + 1 + 1)
    rw [gmo,if_neg (by omega),show 2*(l+1)+1=2*l+1+1+1 by omega]; push_cast at this ⊢; field_simp; /-> this : (2 * ↑l + 1) * gmo l b = 0 * J 0 b (2 * l + 1 + 1) + 2 * b * J 0 b (2 * l + 1 + 1 + 1)  ⊢ J 0 b (2 * l + 1 + 1 + 1) * 2 * b = (2 * (↑l + 1) - 1) * gmo l b -/ linarith
theorem ka0 (n) : 0<hka n := by unfold hka; /-> ⊢ 0 < 9 / (↑n + 1) -/ positivity
theorem hb0 (n i) : 0<hb n i := by have := ka0 n; unfold hb; /-> this : 0 < hka n  ⊢ 0 < max (df 46 i) 1e-3 * hka n ^ 2 -/ positivity
theorem Jb (n i k) : mlo n i k ≤ J (hka n) (hb n i) (k+1) ∧ J (hka n) (hb n i) (k+1) ≤ mhi n i k := by
  have ha := ka0 n; have h := hb0 n i
  --> ha : 0 < hka n;  h : 0 < hb n i
  unfold mlo mhi clo; generalize hka n=a at *; generalize hb n i=b at *
  --> a : ℝ;  ha : 0 < a;  b : ℝ;  h : 0 < b
  --> ⊢ ∏ s ∈ range (k + 1), cit (if s < 2 * n + 4 then 5 + i / 3 else 0) a (2 * b) s 0 ≤ J a b (k + 1) ∧ J a b (k + 1) ≤ ∏ s ∈ range (k + 1), cst a (2 * b) s (cit (if s + 1 < 2 * n + 4 then 5 + i / 3 else 0) a (2 * b) (s + 1) 0)
  have p := J0 ha.le h
  --> p : ∀ (k : ℕ), 0 < J a b k
  obtain ⟨r,hr⟩ : ∃ r : ℕ → ℝ, ∀ k, r k=J a b (k+1)/J a b k := ⟨_,fun _ => rfl⟩
  have r0 (k) : 0 ≤ r k := hr k ▸ (div_pos (p _) (p _)).le
  have e (k) : r k=cst a (2*b) k (r (k+1)) := by
    have := p k; have := p (k+1); have := p (k+1+1); rw [cst,hr,hr]; field_simp; /-> this✝¹ : 0 < J a b k;  this✝ : 0 < J a b (k + 1);  this : 0 < J a b (k + 1 + 1)  ⊢ J a b (k + 1) * a + 2 * b * J a b (k + 1 + 1) = J a b k * ↑(max k 1) -/ linarith [Jr ha.le h k]
  have m {x y} (k) (u : 0 ≤ x) (v : x ≤ y) : 0 ≤ cst a (2*b) k y ∧ cst a (2*b) k y ≤ cst a (2*b) k x := by
    have := u.trans v; unfold cst; /-> this : 0 ≤ y  ⊢ 0 ≤ ↑(max k 1) / (a + 2 * b * y) ∧ ↑(max k 1) / (a + 2 * b * y) ≤ ↑(max k 1) / (a + 2 * b * x) -/ exact ⟨by positivity,by gcongr⟩
  have c (d) : ∀ k x, 0 ≤ x ∧ x ≤ r (k+2^(d+1)) → 0 ≤ cit d a (2*b) k x ∧ cit d a (2*b) k x ≤ r k := by
    induction d with (intro k x u; rw [cit])
    --> x : ℝ;  u : 0 ≤ x ∧ x ≤ r (k + 2 ^ (0 + 1))
    --> ⊢ (0 ≤ if 0 = 0 then cst a (2 * b) k (cst a (2 * b) (k + 1) x) else cit (0 - 1) a (2 * b) k (cit (0 - 1) a (2 * b) (k + 2 ^ 0) x)) ∧ (if 0 = 0 then cst a (2 * b) k (cst a (2 * b) (k + 1) x) else cit (0 - 1) a (2 * b) k (cit (0 - 1) a (2 * b) (k + 2 ^ 0) x)) ≤ r k
    | zero => rw [if_pos rfl,e k]; /-> ⊢ 0 ≤ … ∧ … ≤ cst a (2 * b) k (r (k + 1)) -/ exact m k (r0 _) (e (k+1) ▸ (m _ u.1 u.2).2)
    --> ih : ∀ (k : ℕ) (x : ℝ), 0 ≤ x ∧ x ≤ r (k + 2 ^ (d + 1)) → 0 ≤ cit d a (2 * b) k x ∧ cit d a (2 * b) k x ≤ r k
    --> x : ℝ;  u : 0 ≤ x ∧ x ≤ r (k + 2 ^ (d + 1 + 1))
    --> ⊢ (0 ≤ if d + 1 = 0 then cst a (2 * b) k (cst a (2 * b) (k + 1) x) else cit (d + 1 - 1) a (2 * b) k (cit (d + 1 - 1) a (2 * b) (k + 2 ^ (d + 1)) x)) ∧ (if d + 1 = 0 then cst a (2 * b) k (cst a (2 * b) (k + 1) x) else cit (d + 1 - 1) a (2 * b) k (cit (d + 1 - 1) a (2 * b) (k + 2 ^ (d + 1)) x)) ≤ r k
    | succ d ih => rw [if_neg (by omega)]; /-> ⊢ 0 ≤ … ∧ … ≤ r k -/ exact ih _ _ (ih _ _ (by convert u using 3; /-> ⊢ k + 2 ^ (d + 1) + 2 ^ (d + 1) = k + 2 ^ (d + 1 + 1) -/ omega))
  have : J a b (k+1)=∏ s ∈ range (k+1), r s := by
    induction k+1 with
    --> ⊢ J a b 0 = ∏ s ∈ range 0, r s
    | zero => simp [J]
    --> ih : J a b k = ∏ s ∈ range k, r s
    | succ k ih => rw [prod_range_succ,← ih,hr,mul_div_cancel₀ _ (p k).ne']
  have c (d k) := c d k 0 ⟨le_rfl,r0 _⟩
  --> c : ∀ (d k : ℕ), 0 ≤ cit d a (2 * b) k 0 ∧ cit d a (2 * b) k 0 ≤ r k
  rw [this]; /-> ⊢ … ≤ ∏ s ∈ range (k + 1), r s ∧ ∏ s ∈ range (k + 1), r s ≤ … -/ exact ⟨prod_le_prod (fun _ _ => (c _ _).1) fun _ _ => (c _ _).2,prod_le_prod (fun _ _ => r0 _) fun s _ => (e s).trans_le (m s (c _ _).1 (c _ _).2).2⟩
def fs (l : ℕ) (m : ℤ) (j : ℕ) (x : Space) : ℝ := (Σ[i<34] hdd l j i*exp (-hb (j+l) i*‖x‖^2))*solidHarmonic l m x
theorem fs_r (l m j C) : Rapid fun x => fs l m j (x-C) := by
  have a (i) := (Gs_trial (A:=C) (hb0 (j+l) i)).rapid
  --> a : ∀ (i : ℕ), Rapid (Gs (hb (j + l) i) C)
  exact Rapid.mul_slow (f:=fun x => Σ[i<34] hdd l j i*Gs (hb (j+l) i) C x) (by fun_prop) (Ys l m C)
theorem rad {l : ℕ} {m} (hm : m ∈ Icc (-l:ℤ) l) {f g : Space → ℝ} (a : Rapid f) (b : Rapid g) (R S : ℝ → ℝ) (hf : ∀ x, f x=R ‖x‖*solidHarmonic l m x) (hg : ∀ x, g x=S ‖x‖*solidHarmonic l m x)
    (n : ℕ) {κ} (h : 0 ≤ κ) (c β : ℕ → ℕ → ℝ) (hβ : ∀ s i, 0<β s i) (k : ℕ → ℕ) (e : ∀ r, r^(2*l+2)*(R r*S r)=Σ[s<n] Σ[i<34] c s i*(r^k s*(exp (-κ*r)*exp (-β s i*r^2)))) : ∫ x, f x*g x=Σ[s<n] Σ[i<34] c s i*J κ (β s i) (k s+1) := by
  have t := integral_timesHarmonic_mul_timesHarmonic (R:=fun r => r^l*R r) (S:=fun r => r^l*S r) hm hm
  --> t : Integrable (fun x => timesHarmonic (fun r => r ^ l * R r) l m x * timesHarmonic (fun r => r ^ l * S r) l m x) volume → ∫ (x : Space), timesHarmonic (fun r => r ^ l * R r) l m x * timesHarmonic (fun r => r ^ l * S r) l m x = if l = l ∧ m = m then ∫ (r : ℝ) in Set.Ioi 0, r ^ 2 * (r ^ l * R r * (r ^ l * S r)) else 0
  simp only [timesHarmonic_pow_mul hm,← hf,← hg,and_self,if_true] at t
  --> t : Integrable (fun x => f x * g x) volume → ∫ (x : Space), f x * g x = …
  have i (s i) := (Ji h (hβ s i) (k s)).const_mul (c s i)
  --> i : ∀ (s i : ℕ), Integrable (fun x => c s i * (x ^ k s * (rexp (-κ * x) * rexp (-β s i * x ^ 2)))) (volume.restrict (Set.Ioi 0))
  simp only [t (a.mul_slow b.slow).integrable,J,← integral_const_mul,← integral_finsetSum _ fun j _ => i _ j]
  --> ⊢ ∫ (r : ℝ) in Set.Ioi 0, r ^ 2 * (r ^ l * R r * (r ^ l * S r)) = ∑ x ∈ range n, ∫ (a : ℝ) in Set.Ioi 0, ∑ i ∈ range 34, c x i * (a ^ k x * (rexp (-κ * a) * rexp (-β x i * a ^ 2)))
  rw [← integral_finsetSum _ fun s _ => integrable_finsetSum _ fun j _ => i s j]; congr 1; ext r; rw [← e]; /-> r : ℝ  ⊢ r ^ 2 * (r ^ l * R r * (r ^ l * S r)) = r ^ (2 * l + 2) * (R r * S r) -/ ring
theorem hY_eq (l k) (x : Space) : hY l k (x 0) (x 1) (x 2)=solidHarmonic l (k-l) x := by
  have a (m z s j) : hlg j m z s=legendreFactor m z s j := by
    induction j using Nat.twoStepInduction with rw [hlg]
    --> a : hlg j m z s = legendreFactor m z s j;  b : hlg (j + 1) m z s = legendreFactor m z s (j + 1)
    --> ⊢ (if j + 2 = 0 then ∏ i ∈ range m, (2 * ↑i + 1) else if j + 2 = 1 then (2 * ↑m + 1) * z * ∏ i ∈ range m, (2 * ↑i + 1) else ((2 * ↑(j + 2) + 2 * ↑m - 1) * z * hlg (j + 2 - 1) m z s - (↑(j + 2) + 2 * ↑m - 1) * s * hlg (j + 2 - 2) m z s) / ↑(j + 2)) = legendreFactor m z s (j + 2)
    | more j a b => simp [legendreFactor,a,b]; /-> ⊢ ((2 * (↑j + 2) + 2 * ↑m - 1) * z * legendreFactor m z s (j + 1) - (↑j + 2 + 2 * ↑m - 1) * s * legendreFactor m z s j) / (↑j + 2) = ((2 * ↑j + 2 * ↑m + 3) * z * legendreFactor m z s (j + 1) - (↑j + 2 * ↑m + 1) * s * legendreFactor m z s j) / (↑j + 2) -/ ring
    | _ => simp [legendreFactor]
  have b (x y m) : ∀ a b, hpl m x y a b=((a+b*Complex.I)*(x+y*Complex.I)^m).re := by
    induction m with (intro a b; rw [hpl])
    --> a b : ℝ
    --> ⊢ (if 0 = 0 then a else hpl (0 - 1) x y (a * x - b * y) (a * y + b * x)) = ((↑a + ↑b * Complex.I) * (↑x + ↑y * Complex.I) ^ 0).re
    | zero => simp
    --> ih : ∀ (a b : ℝ), hpl m x y a b = ((↑a + ↑b * Complex.I) * (↑x + ↑y * Complex.I) ^ m).re;  a b : ℝ
    --> ⊢ (if m + 1 = 0 then a else hpl (m + 1 - 1) x y (a * x - b * y) (a * y + b * x)) = ((↑a + ↑b * Complex.I) * (↑x + ↑y * Complex.I) ^ (m + 1)).re
    | succ m ih => simp [ih,pow_succ]; /-> ⊢ (a * x - b * y) * ((↑x + ↑y * Complex.I) ^ m).re - (a * y + b * x) * ((↑x + ↑y * Complex.I) ^ m).im = a * (((↑x + ↑y * Complex.I) ^ m).re * x - ((↑x + ↑y * Complex.I) ^ m).im * y) - b * (((↑x + ↑y * Complex.I) ^ m).re * y + ((↑x + ↑y * Complex.I) ^ m).im * x) -/ ring
  have c : (if l ≤ k then k-l else l-k)=((k:ℤ)-l).natAbs := by split_ifs <;> omega
  simp only [hY,solidHarmonic,a,b,c,n3,sub_eq_zero,Nat.cast_inj,sub_nonneg,Nat.cast_le]; congr 2; /-> ⊢ (if l ≤ k then ((↑1 + ↑0 * Complex.I) * (↑(x.ofLp 0) + ↑(x.ofLp 1) * Complex.I) ^ (↑k - ↑l).natAbs).re else ((↑0 + ↑(-1) * Complex.I) * (↑(x.ofLp 0) + ↑(x.ofLp 1) * Complex.I) ^ (↑k - ↑l).natAbs).re) = ((if l ≤ k then 1 else -Complex.I) * (↑(x.ofLp 0) + ↑(x.ofLp 1) * Complex.I) ^ (↑k - ↑l).natAbs).re -/ split_ifs <;> simp
theorem ov (c l k j v : ℕ) (h : j+l<8) (hk : k ≤ 2*l) : ∫ x, fs l (k-l) j (x-vec (np c))*gg v x=hY l k (gp v 0-np c 0) (gp v 1-np c 1) (gp v 2-np c 2)*hR c l j v := by
  have p (i) := add_pos (ga0 v) (hb0 (j+l) i)
  --> p : ∀ (i : ℕ), 0 < ga v + hb (j + l) i
  erw [hY_eq l k (vec (gp v)-vec (np c))]; rw [hR,if_pos h,mul_sum]; simp only [fs,sum_mul]
  --> ⊢ ∫ (x : Space), ∑ i ∈ range 34, hdd l j i * rexp (-hb (j + l) i * ‖x - vec (np c)‖ ^ 2) * solidHarmonic l (↑k - ↑l) (x - vec (np c)) * gg v x = ∑ i ∈ range 34, solidHarmonic l (↑k - ↑l) (vec (gp v) - vec (np c)) * (hdd l j i * (hE c (j + l) v i * (ga v / (ga v + hb (j + l) i)) ^ l))
  rw [integral_finsetSum _ fun i _ => by have := hb0 (j+l) i; exact ((Rapid.mul_slow (by fun_prop (disch := positivity)) (Ys _ _ _)).mul_slow (gg_rapid v).slow).integrable]; sc i hi
  --> i : ℕ;  hi : i < 34
  --> ⊢ ∫ (a : Space), hdd l j i * rexp (-hb (j + l) i * ‖a - vec (np c)‖ ^ 2) * solidHarmonic l (↑k - ↑l) (a - vec (np c)) * gg v a = …
  trans ∫ x, hdd l j i*gn v*(Gs (ga v) (vec (gp v)) x*Gs (hb (j+l) i) (vec (np c)) x*solidHarmonic l (k-l) (x-vec (np c)))
  --> ⊢ … = ∫ (x : Space), hdd l j i * gn v * (Gs (ga v) (vec (gp v)) x * Gs (hb (j + l) i) (vec (np c)) x * solidHarmonic l (↑k - ↑l) (x - vec (np c)))
  · congr 1; ext x; simp only [gg,Gs]; /-> x : Space  ⊢ hdd l j i * rexp (-hb (j + l) i * ‖x - vec (np c)‖ ^ 2) * … * (gn v * rexp (-ga v * ‖x - vec (gp v)‖ ^ 2)) = hdd l j i * gn v * (rexp (-ga v * ‖x - vec (gp v)‖ ^ 2) * rexp (-hb (j + l) i * ‖x - vec (np c)‖ ^ 2) * solidHarmonic l (↑k - ↑l) (x - vec (np c))) -/ ring
  --> ⊢ ∫ (x : Space), hdd l j i * gn v * (Gs (ga v) (vec (gp v)) x * Gs (hb (j + l) i) (vec (np c)) x * solidHarmonic l (↑k - ↑l) (x - vec (np c))) = …
  have e : (vec fun k => (ga v*gp v k+hb (j+l) i*np c k)/(ga v+hb (j+l) i))-vec (np c)=(ga v/(ga v+hb (j+l) i))•(vec (gp v)-vec (np c)) := by
    have := p i; ext k; simp; field_simp; /-> hk : k✝ ≤ 2 * l;  this : 0 < ga v + hb (j + l) i;  k : Fin 3  ⊢ ga v * gp v ↑k + hb (j + l) i * np c ↑k - np c ↑k * (ga v + hb (j + l) i) = ga v * (gp v ↑k - np c ↑k) -/ ring
  simp only [Gs_mul (p i),mul_assoc,integral_const_mul,gm (p i),e,hE]; rw [solidHarmonic_smul (by rw [mem_Icc]; omega)]; ring
def ix (q : ℕ) : ℕ×ℤ×ℕ := (ql q,qk q-ql q,qj q)
theorem ixs : ∀ q<204, qk q ≤ 2*ql q ∧ qj q+ql q<8 ∧ qo (ql q)+qk q*(8-ql q)+qj q=q := by decide +kernel
theorem ixm {q} (h : q<204) : ix q ∈ hydrogenShells 8 := by obtain ⟨a,b,-⟩ := ixs q h; simp [hydrogenShells,ix]; /-> a : qk q ≤ 2 * ql q;  b : qj q + ql q < 8  ⊢ (ql q < 8 ∧ (↑(ql q) ≤ ↑(qk q) + 8 ∧ ↑(qk q) ≤ 8 + ↑(ql q)) ∧ qj q < 8) ∧ (↑(qk q) - ↑(ql q)).natAbs ≤ ql q ∧ qj q + ql q < 8 -/ omega
theorem ixi : Set.InjOn ix (range 204) := fun p a q b h => by
  --> ⊢ p = q
  simp only [ix,Prod.mk.injEq] at h; have e : qk p=qk q := by omega
  --> h : ql p = ql q ∧ ↑(qk p) - ↑(ql p) = ↑(qk q) - ↑(ql q) ∧ qj p = qj q
  rw [← (ixs p (mem_range.1 a)).2.2,h.1,h.2.2,e,(ixs q (mem_range.1 b)).2.2]
theorem ixe : (range 204).image ix=hydrogenShells 8 := eq_of_subset_of_card_le (image_subset_iff.2 fun q h => ixm (mem_range.1 h)) (by rw [card_image_of_injOn ixi,card_range]; /-> ⊢ #(hydrogenShells 8) ≤ 204 -/ decide +kernel)
theorem err {q} (h : q<204) : 1-2*(∫ x, hydrogenState 9 (ix q) x*fs (ql q) (qk q-ql q) (qj q) x)+∫ x, fs (ql q) (qk q-ql q) (qj q) x*fs (ql q) (qk q-ql q) (qj q) x ≤ her q := by
  have t := (trial_hydrogenState (Z:=9) (by norm_num) (ixm h)).rapid
  --> t : Rapid (hydrogenState 9 (ix q))
  have hm : (qk q-ql q:ℤ) ∈ Icc (-ql q:ℤ) (ql q) := by have := (ixs q h).1; rw [mem_Icc]; /-> this : qk q ≤ 2 * ql q  ⊢ -↑(ql q) ≤ ↑(qk q) - ↑(ql q) ∧ ↑(qk q) - ↑(ql q) ≤ ↑(ql q) -/ omega
  unfold her ix at *; generalize (qk q-ql q:ℤ)=m at *; generalize ql q=l at *; generalize qj q=j at *
  --> m : ℤ;  l : ℕ;  hm : m ∈ Icc (-↑l) ↑l;  j : ℕ;  t : Rapid (hydrogenState 9 (l, m, j))
  --> ⊢ (1 - 2 * ∫ (x : Space), hydrogenState 9 (l, m, j) x * fs l m j x) + ∫ (x : Space), fs l m j x * fs l m j x ≤ 1 - 2 * hhf l j + hff l j
  have f := fs_r l m j 0; simp only [sub_zero] at f
  --> f : Rapid fun x => fs l m j x
  let S (r : ℝ) := Σ[i<34] hdd l j i*exp (-hb (j+l) i*r^2)
  rw [rad hm t f (fun r => Σ[s<j+1] hla l j s*r^s*exp (-hka (j+l)*r)) S ?a (fun _ => rfl) (j+1) (ka0 (j+l)).le (fun s i => hla l j s*hdd l j i) _ (fun _ => hb0 (j+l)) (2*l+2+·) ?b,
    rad hm f f S S (fun _ => rfl) (fun _ => rfl) 34 le_rfl (fun s i => hdd l j s*hdd l j i) _ (fun s i => add_pos (hb0 (j+l) s) (hb0 (j+l) i)) (fun _ => 2*(l+1)) ?c]
  case a => intro x; simp only [hydrogenState,sturmian_eq hm,laguerre,mul_sum,sum_mul]; sc s hs; simp only [hla,hcn,hka,mul_pow]; push_cast; /-> x : Space;  s : ℕ;  hs : s < j + 1  ⊢ (long) -/ ac_rfl
  case b => intro r; simp only [S]; rw [sum_mul_sum]; simp only [mul_sum]; sc s hs; sc i hi; /-> r : ℝ;  s : ℕ;  hs : s < j + 1;  i : ℕ;  hi : i < 34  ⊢ r ^ (2 * l + 2) * (hla l j s * r ^ s * rexp (-hka (j + l) * r) * (hdd l j i * rexp (-hb (j + l) i * r ^ 2))) = hla l j s * hdd l j i * (r ^ (2 * l + 2 + s) * (rexp (-hka (j + l) * r) * rexp (-hb (j + l) i * r ^ 2))) -/ ring
  case c => intro r; simp only [S]; rw [sum_mul_sum]; simp only [mul_sum]; sc s hs; sc i hi; simp only [neg_add,add_mul,exp_add,neg_zero,zero_mul,exp_zero]; /-> r : ℝ;  s : ℕ;  hs : s < 34;  i : ℕ;  hi : i < 34  ⊢ r ^ (2 * l + 2) * (hdd l j s * rexp (-hb (j + l) s * r ^ 2) * (hdd l j i * rexp (-hb (j + l) i * r ^ 2))) = hdd l j s * hdd l j i * (r ^ (2 * (l + 1)) * (1 * (rexp (-hb (j + l) s * r ^ 2) * rexp (-hb (j + l) i * r ^ 2)))) -/ ring
  --> ⊢ 1 - 2 * ∑ s ∈ range (j + 1), ∑ i ∈ range 34, hla l j s * hdd l j i * J (hka (j + l)) (hb (j + l) i) (2 * l + 2 + s + 1) + ∑ s ∈ range 34, ∑ i ∈ range 34, hdd l j s * hdd l j i * J 0 (hb (j + l) s + hb (j + l) i) (2 * (l + 1) + 1) ≤ 1 - 2 * hhf l j + hff l j
  simp only [Jg (add_pos (hb0 _ _) (hb0 _ _)),hff,hhf]; gcongr 3; sle s hs; sle i hi
  --> s : ℕ;  hs : s < j + 1;  i : ℕ;  hi : i < 34
  --> ⊢ min (hla l j s * hdd l j i * mlo (j + l) i (2 * l + 2 + s)) (hla l j s * hdd l j i * mhi (j + l) i (2 * l + 2 + s)) ≤ …
  obtain ⟨a,b⟩ := Jb (j+l) i (2*l+2+s)
  --> a : mlo (j + l) i (2 * l + 2 + s) ≤ J (hka (j + l)) (hb (j + l) i) (2 * l + 2 + s + 1)
  --> b : J (hka (j + l)) (hb (j + l) i) (2 * l + 2 + s + 1) ≤ mhi (j + l) i (2 * l + 2 + s)
  rcases le_total 0 (hla l j s*hdd l j i) with c|c
  --> c : 0 ≤ hla l j s * hdd l j i
  exacts [min_le_of_left_le (mul_le_mul_of_nonneg_left a c),min_le_of_right_le (mul_le_mul_of_nonpos_left b c)]
theorem abst {E : Type} [NormedAddCommGroup E] [InnerProductSpace ℝ E] {n P} (u v m : ℕ → E) {e t : ℝ} (he : 0 ≤ e) (p : psd n P)
    (h : ∀ i<n, ∀ j<n, P i j=(if i=j then e-50000*t else 0)-⟪u i,u j⟫+⟪v i,m j⟫+⟪m i,v j⟫-1.00002*⟪m i,m j⟫) (k : Σ[i<n] ‖u i-v i‖^2 ≤ t) (z : E) : Σ[i<n] ⟪u i,z⟫^2 ≤ 9*(Σ[i<n] ⟪m i,z⟫^2)+9/8*(e*⟪z,z⟫) := by
  obtain ⟨a,ha⟩ : ∃ a : ℕ → ℝ, ∀ i, a i=⟪u i,z⟫-⟪m i,z⟫ := ⟨_,fun _ => rfl⟩
  suffices Σ[i<n] a i^2 ≤ e*⟪z,z⟫ by grw [← this]; simp only [mul_sum,← sum_add_distrib,ha]; sle i hi; /-> this : ∑ i ∈ range n, a i ^ 2 ≤ e * ⟪z, z⟫;  i : ℕ;  hi : i < n  ⊢ ⟪u i, z⟫ ^ 2 ≤ 9 * ⟪m i, z⟫ ^ 2 + 9 / 8 * (⟪u i, z⟫ - ⟪m i, z⟫) ^ 2 -/ linarith [sq_nonneg (⟪u i,z⟫-9*⟪m i,z⟫)]
  have q (u v : ℕ → E) : tr n (fun i j => ⟪u i,v j⟫) (fun i j => a i*a j)=⟪Σ[i<n] a i•u i,Σ[i<n] a i•v i⟫ := by
    rw [sum_inner,tr]; simp only [inner_sum,real_inner_smul_left,inner_smul_right]; sc i hi; sc j hj; /-> i : ℕ;  hi : i < n;  j : ℕ;  hj : j < n  ⊢ ⟪u i, v j⟫ * (a i * a j) = a j * (a i * ⟪u i, v j⟫) -/ ring
  have p : 0 ≤ quad n P a := p a
  rw [quad_tr,tr_congr h] at p; simp only [tr_sub,tr_add,tr_mul,tr_diag,q,← mul_sum,← sq] at p
  --> p : 0 ≤ (e - 50000 * t) * ∑ i ∈ range n, a i ^ 2 - ⟪∑ i ∈ range n, a i • u i, ∑ i ∈ range n, a i • u i⟫ + ⟪∑ i ∈ range n, a i • v i, ∑ i ∈ range n, a i • m i⟫ + ⟪∑ i ∈ range n, a i • m i, ∑ i ∈ range n, a i • v i⟫ - 1.00002 * ⟪∑ i ∈ range n, a i • m i, ∑ i ∈ range n, a i • m i⟫
  have a0 : 0 ≤ Σ[i<n] a i^2 := by positivity
  have b : ‖(Σ[i<n] a i•u i)-Σ[i<n] a i•v i‖^2 ≤ (Σ[i<n] a i^2)*t := by
    rw [← sum_sub_distrib]; grw [norm_sum_le,← k]; simp only [← smul_sub,norm_smul]; grw [sum_mul_sq_le_sq_mul_sq]; /-> ⊢ (∑ i ∈ range n, ‖a i‖ ^ 2) * ∑ i ∈ range n, ‖u i - v i‖ ^ 2 ≤ (∑ i ∈ range n, a i ^ 2) * ∑ i ∈ range n, ‖u i - v i‖ ^ 2 -/ simp
  have c : Σ[i<n] a i^2=⟪(Σ[i<n] a i•u i)-Σ[i<n] a i•m i,z⟫ := by simp only [← sum_sub_distrib,← smul_sub,sum_inner,real_inner_smul_left,inner_sub_left,← ha,sq]
  generalize (Σ[i<n] a i•u i)=U at *; generalize (Σ[i<n] a i•v i)=V at *; generalize (Σ[i<n] a i•m i)=M at *; generalize (Σ[i<n] a i^2)=A at *
  --> U V M : E;  A : ℝ;  a0 : 0 ≤ A;  b : ‖U - V‖ ^ 2 ≤ A * t;  c : A = ⟪U - M, z⟫
  --> p : 0 ≤ (e - 50000 * t) * A - ⟪U, U⟫ + ⟪V, M⟫ + ⟪M, V⟫ - 1.00002 * ⟪M, M⟫  ⊢ A ≤ e * ⟪z, z⟫
  have d : ⟪U-M,U-M⟫ ≤ e*A := by
    have := real_inner_self_nonneg (x:=(50000:ℝ)•(U-V)+M)
    --> this : 0 ≤ ⟪50000 • (U - V) + M, 50000 • (U - V) + M⟫
    rw [real_inner_add_add_self,real_inner_smul_left,real_inner_smul_left,real_inner_smul_right,real_inner_self_eq_norm_sq (U-V),inner_sub_left] at this
    --> this : 0 ≤ 50000 * (50000 * ‖U - V‖ ^ 2) + 2 * (50000 * (⟪U, M⟫ - ⟪V, M⟫)) + ⟪M, M⟫
    rw [real_inner_sub_sub_self]; /-> ⊢ ⟪U, U⟫ - 2 * ⟪U, M⟫ + ⟪M, M⟫ ≤ e * A -/ linarith only [this,p,b,real_inner_comm V M]
  have f := real_inner_mul_inner_self_le (U-M) z; have z0 := real_inner_self_nonneg (x:=z); rw [← c] at f; grw [d] at f
  --> f : A * A ≤ e * A * ⟪z, z⟫;  z0 : 0 ≤ ⟪z, z⟫
  rcases a0.eq_or_lt with g|g
  --> g : 0 = A
  · rw [← g]; /-> ⊢ 0 ≤ e * ⟪z, z⟫ -/ positivity
  --> g : 0 < A
  · exact le_of_mul_le_mul_left (by linarith only [f]) g
theorem mm_in (k z) : ⟪z,mm k⟫=Σ[w<818] Mk k w*⟪z,gam w⟫ := by rw [mm,inner_sum]; /-> ⊢ ∑ i ∈ range 818, ⟪z, Mk k i • gam i⟫ = ∑ w ∈ range 818, Mk k w * ⟪z, gam w⟫ -/ simp only [inner_smul_right]
theorem atom (H : N6.Facts) {f} (t : Trial f) (c) (hc : c<4) : -(1/2+9/8*heps c)*⟪II f,II f⟫-9*hz c^2*(Σ[q<204] ⟪mm (204*c+q),II f⟫^2) ≤ form₁ (fun x => -9/‖x-vec (np c)‖) f f := by
  have z : (0:ℝ)<9 := by norm_num
  have th {q} (h : q ∈ hydrogenShells 8) : Trial fun x => hydrogenState 9 q (x-vec (np c)) := by have := trial_hydrogenState z h; /-> this : Trial (hydrogenState 9 q) -/ fun_prop
  have a := t.le_form₁ (by fun_prop) (fun q h => (th h).weight) fun g h => hydrogen_shells z (vec (np c)) 8 h
  --> a : (bohrLevel 9 8 * ∫ (x : Space), f x ^ 2) - ∑ a ∈ hydrogenShells 8, (bohrLevel 9 8 - bohrLevel 9 (a.2.2 + a.1)) * (∫ (x : Space), hydrogenState 9 a (x - vec (np c)) * f x) ^ 2 ≤ form₁ (fun x => -9 / ‖x - vec (np c)‖) f f
  obtain ⟨u,hu⟩ : ∃ u : ℕ → L2, ∀ q, u q=√(hlam q)•II fun x => hydrogenState 9 (ix q) (x-vec (np c)) := ⟨_,fun _ => rfl⟩
  obtain ⟨v,hv⟩ : ∃ v : ℕ → L2, ∀ q, v q=√(hlam q)•II fun x => fs (ql q) (qk q-ql q) (qj q) (x-vec (np c)) := ⟨_,fun _ => rfl⟩
  have l0 (q) : 0 ≤ hlam q := le_max_right _ _
  have sh (f g : Space → ℝ) := integral_sub_right_eq_self (μ:=volume) (fun x => f x*g x) (vec (np c))
  --> sh : ∀ (f g : Space → ℝ), ∫ (x : Space), f (x - vec (np c)) * g (x - vec (np c)) = ∫ (x : Space), f x * g x
  have o (p q) (h : p<204) : ⟪v p,hz c•mm (204*c+q)⟫=hom c p q := by
    rw [inner_smul_right,mm_in,hom]; congr 1; sc w hw; /-> w : ℕ;  hw : w < 818  ⊢ Mk (204 * c + q) w * ⟪v p, gam w⟫ = Mk (204 * c + q) w * hov c p w -/ rw [hv,real_inner_smul_left,gam,II_in (fs_r _ _ _ _).decays₂ (gg_trial w).decays₂,ov _ _ _ _ _ (ixs p h).2.1 (ixs p h).1,hov]
  have b := abst u v (fun q => hz c•mm (204*c+q)) (e:=heps c) (t:=htr) (le_max_right _ _) (H.1 c hc) (fun p a q b => by
    --> p : ℕ;  a : p < 204;  q : ℕ;  b : q < 204
    --> ⊢ hP c p q = (if p = q then heps c - 50000 * htr else 0) - ⟪u p, u q⟫ + ⟪v p, hz c • mm (204 * c + q)⟫ + ⟪hz c • mm (204 * c + p), v q⟫ - 1.00002 * ⟪hz c • mm (204 * c + p), hz c • mm (204 * c + q)⟫
    have : ⟪hz c•mm (204*c+p),hz c•mm (204*c+q)⟫=hmm c p q := by
      rw [real_inner_smul_left,inner_smul_right,mm_in,hmm]; congr 2; sc w hw; rw [real_inner_comm,mm_in,SM]; /-> w : ℕ;  hw : w < 818  ⊢ Mk (204 * c + q) w * ∑ w_1 ∈ range 818, Mk (204 * c + p) w_1 * ⟪gam w, gam w_1⟫ = Mk (204 * c + q) w * ∑ w_1 ∈ range 818, Mk (204 * c + p) w_1 * SS w w_1 -/ simp only [SS_in]
    rw [this,real_inner_comm (v q),o p q a,o q p b,hu,hu,real_inner_smul_left,inner_smul_right,II_in (th (ixm a)).decays₂ (th (ixm b)).decays₂,sh,hydrogenState_orthonormal z (ixm a) (ixm b),hP]
    --> ⊢ (if p = q then heps c - 50000 * htr - hlam p else 0) + hom c p q + hom c q p - 1.00002 * hmm c p q = … - √(hlam p) * (√(hlam q) * if ix p = ix q then 1 else 0) + hom c p q + hom c q p - 1.00002 * hmm c p q
    simp only [ixi.eq_iff (mem_range.2 a) (mem_range.2 b)]; split_ifs with e
    --> e : p = q
    --> ⊢ heps c - 50000 * htr - hlam p + hom c p q + hom c q p - 1.00002 * hmm c p q = heps c - 50000 * htr - √(hlam p) * (√(hlam q) * 1) + hom c p q + hom c q p - 1.00002 * hmm c p q
    · rw [← e,mul_one,mul_self_sqrt (l0 p)]
    --> e : ¬p = q
    --> ⊢ 0 + hom c p q + hom c q p - 1.00002 * hmm c p q = 0 - √(hlam p) * (√(hlam q) * 0) + hom c p q + hom c q p - 1.00002 * hmm c p q
    · simp) (by
    --> ⊢ ∑ i ∈ range 204, ‖u i - v i‖ ^ 2 ≤ htr
    unfold htr; sle q h; have a := (th (ixm h)).decays₂; have b := (fs_r (ql q) (qk q-ql q) (qj q) (vec (np c))).decays₂
    --> q : ℕ;  h : q < 204;  a : Decays₂ fun x => hydrogenState 9 (ix q) (x - vec (np c))
    --> b : Decays₂ fun x => fs (ql q) (↑(qk q) - ↑(ql q)) (qj q) (x - vec (np c))
    --> ⊢ ‖u q - v q‖ ^ 2 ≤ hlam q * her q
    rw [hu,hv,← smul_sub,norm_smul,mul_pow,norm_eq_abs,sq_abs,sq_sqrt (l0 q),← real_inner_self_eq_norm_sq,real_inner_sub_sub_self,II_in a a,II_in a b,II_in b b,sh,sh,sh,hydrogenState_orthonormal z (ixm h) (ixm h),if_pos rfl]
    --> ⊢ hlam q * ((1 - 2 * ∫ (x : Space), hydrogenState 9 (ix q) x * fs (ql q) (↑(qk q) - ↑(ql q)) (qj q) x) + ∫ (x : Space), fs (ql q) (↑(qk q) - ↑(ql q)) (qj q) x * fs (ql q) (↑(qk q) - ↑(ql q)) (qj q) x) ≤ hlam q * her q
    exact mul_le_mul_of_nonneg_left (err h) (l0 q)) (II f)
  --> b : ∑ i ∈ range 204, ⟪u i, II f⟫ ^ 2 ≤ 9 * ∑ i ∈ range 204, ⟪hz c • mm (204 * c + i), II f⟫ ^ 2 + 9 / 8 * (heps c * ⟪II f, II f⟫)
  simp only [real_inner_smul_left,mul_pow,← mul_sum] at b
  --> b : ∑ i ∈ range 204, ⟪u i, II f⟫ ^ 2 ≤ 9 * (hz c ^ 2 * ∑ i ∈ range 204, ⟪mm (204 * c + i), II f⟫ ^ 2) + 9 / 8 * (heps c * ⟪II f, II f⟫)
  refine le_trans ?_ a
  --> ⊢ … ≤ (bohrLevel 9 8 * ∫ (x : Space), f x ^ 2) - ∑ a ∈ hydrogenShells 8, (bohrLevel 9 8 - bohrLevel 9 (a.2.2 + a.1)) * (∫ (x : Space), hydrogenState 9 a (x - vec (np c)) * f x) ^ 2
  have e : bohrLevel 9 8= -1/2 := by norm_num [bohrLevel]
  rw [← ixe,sum_image ixi,e,le_sub_comm]; trans Σ[q<204] ⟪u q,II f⟫^2
  --> ⊢ ∑ x ∈ range 204, (-1 / 2 - bohrLevel 9 ((ix x).2.2 + (ix x).1)) * (∫ (x_1 : Space), hydrogenState 9 (ix x) (x_1 - vec (np c)) * f x_1) ^ 2 ≤ ∑ q ∈ range 204, ⟪u q, II f⟫ ^ 2
  · sle q h; rw [hu,real_inner_smul_left,II_in (th (ixm h)).decays₂ t.decays₂,mul_pow,sq_sqrt (l0 q)]; gcongr
    --> q : ℕ;  h : q < 204  ⊢ -1 / 2 - bohrLevel 9 ((ix q).2.2 + (ix q).1) ≤ hlam q
    refine le_max_of_le_left (le_of_eq ?_); simp only [bohrLevel,hka,ix]; /-> ⊢ -1 / 2 - -(9 / (↑(qj q + ql q) + 1)) ^ 2 / 2 = (9 / (↑(qj q + ql q) + 1)) ^ 2 / 2 - 1 / 2 -/ ring
  --> ⊢ ∑ q ∈ range 204, ⟪u q, II f⟫ ^ 2 ≤ (-1 / 2 * ∫ (x : Space), f x ^ 2) - (… - …)
  · have := II_in t.decays₂ t.decays₂; simp only [← sq] at this; /-> this : ⟪II f, II f⟫ = ∫ (x : Space), f x ^ 2 -/ linarith only [this,b]
theorem crude (H : N6.Facts) : Crude := fun f t => by
  --> ⊢ e0 * ⟪II f, II f⟫ ≤ form₁ VV f f + ∑ k ∈ range 816, ⟪mm k, II f⟫ ^ 2
  have i (c) : Integrable fun x => -9/‖x-vec (np c)‖*f x^2 := by fun_prop
  have e : ∫ x, VV x*f x^2=Σ[c<4] nz c/9*∫ x, -9/‖x-vec (np c)‖*f x^2 := by
    simp only [← integral_const_mul]; rw [← integral_finsetSum _ fun c _ => (i c).const_mul _]; congr 1; ext x; simp only [VV,s4]; /-> x : Space  ⊢ -(nz 0 * (1 / ‖x - vec (np 0)‖) + nz 1 * (1 / ‖x - vec (np 1)‖) + nz 2 * (1 / ‖x - vec (np 2)‖) + nz 3 * (1 / ‖x - vec (np 3)‖)) * f x ^ 2 = nz 0 / 9 * (-9 / ‖x - vec (np 0)‖ * f x ^ 2) + nz 1 / 9 * (-9 / ‖x - vec (np 1)‖ * f x ^ 2) + nz 2 / 9 * (-9 / ‖x - vec (np 2)‖ * f x ^ 2) + nz 3 / 9 * (-9 / ‖x - vec (np 3)‖ * f x ^ 2) -/ ring
  have a (c h) := (atom H t c h).trans_eq (form₁_self (by fun_prop) t)
  --> a : ∀ c < 4, -(1 / 2 + 9 / 8 * heps c) * ⟪II f, II f⟫ - 9 * hz c ^ 2 * ∑ q ∈ range 204, ⟪mm (204 * c + q), II f⟫ ^ 2 ≤ (∫ (x : Space), gradSq f x) / 2 + ∫ (x : Space), -9 / ‖x - vec (np c)‖ * f x ^ 2
  have b := mul_le_mul_of_nonneg_right H.2.1 (real_inner_self_nonneg (x:=II f))
  --> b : e0 * ⟪II f, II f⟫ ≤ (-1 / 2 - ∑ c ∈ range 4, nz c / 8 * heps c) * ⟪II f, II f⟫
  have s (g : ℕ → ℝ) : Σ[k<816] g k=_ := sum_mul_range 4 204 g
  --> s : ∀ (g : ℕ → ℝ), ∑ k ∈ range 816, g k = ∑ i ∈ range 4, ∑ j ∈ range 204, g (204 * i + j)
  have n : nz 0=3 ∧ nz 1=2 ∧ nz 2=2 ∧ nz 3=2 := by norm_num [nz]
  have z : hz 0^2=1/3 ∧ hz 1^2=1/2 ∧ hz 2^2=1/2 ∧ hz 3^2=1/2 := by simp [hz,n]
  have a0 := a 0 (by omega); have a1 := a 1 (by omega); have a2 := a 2 (by omega); have a3 := a 3 (by omega)
  --> a0 : -(1 / 2 + 9 / 8 * heps 0) * ⟪II f, II f⟫ - 9 * hz 0 ^ 2 * ∑ q ∈ range 204, ⟪mm (204 * 0 + q), II f⟫ ^ 2 ≤ (∫ (x : Space), gradSq f x) / 2 + ∫ (x : Space), -9 / ‖x - vec (np 0)‖ * f x ^ 2
  --> a1 : -(1 / 2 + 9 / 8 * heps 1) * ⟪II f, II f⟫ - 9 * hz 1 ^ 2 * ∑ q ∈ range 204, ⟪mm (204 * 1 + q), II f⟫ ^ 2 ≤ (∫ (x : Space), gradSq f x) / 2 + ∫ (x : Space), -9 / ‖x - vec (np 1)‖ * f x ^ 2
  --> a2 : -(1 / 2 + 9 / 8 * heps 2) * ⟪II f, II f⟫ - 9 * hz 2 ^ 2 * ∑ q ∈ range 204, ⟪mm (204 * 2 + q), II f⟫ ^ 2 ≤ (∫ (x : Space), gradSq f x) / 2 + ∫ (x : Space), -9 / ‖x - vec (np 2)‖ * f x ^ 2
  --> a3 : -(1 / 2 + 9 / 8 * heps 3) * ⟪II f, II f⟫ - 9 * hz 3 ^ 2 * ∑ q ∈ range 204, ⟪mm (204 * 3 + q), II f⟫ ^ 2 ≤ (∫ (x : Space), gradSq f x) / 2 + ∫ (x : Space), -9 / ‖x - vec (np 3)‖ * f x ^ 2
  rw [form₁_self VV1 t,e,s]; simp only [s4,n,z] at a0 a1 a2 a3 b ⊢; /-> a0 : … - 9 * (1 / 3) * … ≤ …;  a1 : … - 9 * (1 / 2) * … ≤ …;  a2 : … - 9 * (1 / 2) * … ≤ …;  a3 : … - 9 * (1 / 2) * … ≤ …;  b : e0 * ⟪II f, II f⟫ ≤ (-1 / 2 - (3 / 8 * heps 0 + 2 / 8 * heps 1 + 2 / 8 * heps 2 + 2 / 8 * heps 3)) * ⟪II f, II f⟫  ⊢ (long) -/ linarith only [a0,a1,a2,a3,b]
end
end W.Cr
end

-- Module N7
def N7.Facts : Prop :=
  (∀ «p» : ℕ, «p» < (98 : ℕ) → (∀ «q» : ℕ, «q» < (98 : ℕ) → ((((Numerics.«uI» (Numerics.«uix» «p» «q»)) = «p») ∧ ((Numerics.«uJ» (Numerics.«uix» «p» «q»)) = «q»)) ∨ (((Numerics.«uI» (Numerics.«uix» «p» «q»)) = «q») ∧ ((Numerics.«uJ» (Numerics.«uix» «p» «q»)) = «p»))))) ∧
  (∀ «z» : ℕ, «z» < (2 : ℕ) → (∀ «i» : ℕ, «i» < (56 : ℕ) → ((0 : ℝ) < (Numerics.«uW» «z» «i» «i»)))) ∧
  (∀ «z» : ℕ, «z» < (2 : ℕ) → (∀ «a» : ℕ, «a» < (17500 : ℕ) → (∀ «k» : ℕ, «k» < (6 : ℕ) → ((Numerics.«uo» «z» «a» «k») < (Numerics.«uo» «z» «a» («k» + (1 : ℕ))))))) ∧
  (∀ «z» : ℕ, «z» < (2 : ℕ) → ((∑ «a» ∈ Finset.range (17500 : ℕ), (Numerics.«urow» «a» «z»)) < (0 : ℝ))) ∧
  (∀ «z» : ℕ, «z» < (2 : ℕ) → (∀ «g» : ℕ, «g» < (250 : ℕ) → ((∑ «a» ∈ Finset.range (70 : ℕ), (∑ «b» ∈ Finset.range (70 : ℕ), (Numerics.«uel» (1 : ℕ) «z» (((70 : ℕ) * «g») + «a») (((70 : ℕ) * «g») + «b»)))) ≤ (0 : ℝ)))) ∧
  True
section

end

-- Module Ua
section
namespace W
open Finset Numerics QM MeasureTheory Real
open scoped RealInnerProductSpace
set_option maxHeartbeats 200000
attribute [local irreducible] Finset.sum Finset.range
noncomputable section
namespace Ua
def RP (ρ σ : Space → ℝ) : ℝ := ∫ y, ∫ z, ρ y*σ z/‖y-z‖
def cb (n : ℕ) (c : ℕ → ℝ) (f : ℕ → Space → ℝ) (x : Space) : ℝ := Σ[i<n] c i*f i x
theorem cbT {n c} {f : ℕ → Space → ℝ} (h : ∀ i, Trial (f i)) : Trial (cb n c f) := by unfold cb; fun_prop
def Lin (L : (Space → ℝ) → ℝ) : Prop := ∀ n c f, (∀ i, Rapid (f i)) → L (cb n c f)=Σ[i<n] c i*L (f i)
theorem linl {w} (h : Rapid w) : Lin (RP · w) := fun n c f k => by
  --> ⊢ (fun x => RP x w) (cb n c f) = ∑ i ∈ range n, c i * (fun x => RP x w) (f i)
  simpa [RP,cb] using repulsion_sum_sum (range n) {0} c (fun _ : ℕ => 1) (fun i _ => k i) (fun _ _ => h)
theorem linr {w} (h : Rapid w) : Lin (RP w) := fun n c f k => by
  --> ⊢ RP w (cb n c f) = ∑ i ∈ range n, c i * RP w (f i)
  simpa [RP,cb] using repulsion_sum_sum {0} (range n) (fun _ : ℕ => 1) c (fun _ _ => h) (fun i _ => k i)
theorem rp {f g : Space → ℝ} (a : Trial f) (b : Trial g) : Rapid (f*g) := a.rapid.mul_slow b.rapid.slow
theorem half {L} (h : Lin L) {w} (t : Trial w) {n c} {f : ℕ → Space → ℝ} (k : ∀ i, Trial (f i)) {X : ℕ → ℝ} (e : ∀ i<n, X i=L (w*f i)) : Σ[i<n] c i*X i=L (w*cb n c f) := by
  have : w*cb n c f=cb n c fun i => w*f i := by ext x; /-> x : Space  ⊢ (w * cb n c f) x = cb n c (fun i => w * f i) x -/ simp only [Pi.mul_apply,cb,mul_sum,mul_left_comm]
  rw [this,h _ _ _ fun i => rp t (k i)]; sc i hi; /-> i : ℕ;  hi : i < n  ⊢ c i * X i = c i * L (w * f i) -/ rw [e i hi]
def pr (f : ℕ → Space → ℝ) (t : ℕ) : Space → ℝ := f (uI t)*f (uJ t)
theorem prR {f : ℕ → Space → ℝ} (h : ∀ i, Trial (f i)) (t) : Rapid (pr f t) := rp (h _) (h _)
theorem pix (H : N7.Facts) (f) {p q} (a : p<98) (b : q<98) : pr f (uix p q)=f p*f q := by
  rcases H.1 p a q b with h|h <;> rw [pr,h.1,h.2]; /-> h : uI (uix p q) = q ∧ uJ (uix p q) = p  ⊢ f q * f p = f p * f q -/ rw [mul_comm]
def b0 (p : ℕ) := gg (922+p)
def b1 (z i : ℕ) := cb (un z i) (uC z i) fun k => b0 (ud z i k)
def b2 (z i : ℕ) := cb (um i) (uU z i) (b1 z)
theorem t0 (p) : Trial (b0 p) := gg_trial _
theorem t1 (z p) : Trial (b1 z p) := cbT fun _ => t0 _
theorem tb2 (z p) : Trial (b2 z p) := cbT (t1 z)
theorem G0 (t u) : uG t u=RP (pr b0 t) (pr b0 u) := by
  trans uGf t u
  --> ⊢ uG t u = uGf t u
  · unfold uG uGt; refine sym_eq (B:=uGf) (fun _ _ _ => rfl) (fun i j => ?_) t u
    --> i j : ℕ  ⊢ uGf i j = uGf j i
    simp only [uGf,add_comm (ue i),mul_comm (ue i) (ue j),sub_sq_comm (uc i _) (uc j _),mul_right_comm 2 (uw i)]
  --> ⊢ uGf t u = RP (pr b0 t) (pr b0 u)
  have a (k l : ℝ) (f g : Space → ℝ) : ∫ y, ∫ z, k*f y*(l*g z)/‖y-z‖=k*l*∫ y, ∫ z, f y*g z/‖y-z‖ := by
    simp only [← integral_const_mul]; congr 1; ext; congr 1; ext; /-> x✝¹ x✝ : Space  ⊢ k * f x✝¹ * (l * g x✝) / ‖x✝¹ - x✝‖ = k * l * (f x✝¹ * g x✝ / ‖x✝¹ - x✝‖) -/ ring
  simp only [RP,pr,b0,Pi.mul_apply,gg_mul,a,Gs_h]; rw [hermiteGauss_repulsion (pe0 _ _) (pe0 _ _),add_zero]
  simp only [Pi.zero_apply]; rw [z3,hermiteCoulomb_zero,← n3,vd]; simp only [uGf,F0_eq,uw,ue,uc,div_eq_mul_inv,mul_inv]; ring
theorem udl (z i k) : ud z i k<98 := Nat.mod_lt _ (by omega)
theorem uml {i k} (h : k<um i) : k<98 := by unfold um at h; /-> h : k < min (i + 1) 56 -/ omega
theorem G8 (H : N7.Facts) (z t u) : uT8 z t u=RP (pr (b2 z) t) (pr (b2 z) u) := by
  have h1 (t j p) (h : p<98) : uT1 z t j p=RP (pr b0 t) (b0 p*b1 z j) := half (linr (prR t0 t)) (t0 p) (fun _ => t0 _) fun i _ => by rw [G0,pix H _ h (udl ..)]
  have h2 (u t) : uT2 z u t=RP (pr b0 t) (pr (b1 z) u) := (half (linr (prR t0 t)) (t1 z (uJ u)) (fun k => t0 (ud z (uI u) k)) fun i _ => by rw [h1 _ _ _ (udl ..),mul_comm]).trans (by rw [mul_comm]; /-> ⊢ RP (pr b0 t) ((cb (un z (uI u)) (uC z (uI u)) fun k => b0 (ud z (uI u) k)) * b1 z (uJ u)) = RP (pr b0 t) (pr (b1 z) u) -/ rfl)
  have h3 (t j p) (h : p<98) : uT3 z t j p=RP (b0 p*b1 z j) (pr (b1 z) t) := half (linl (prR (t1 z) t)) (t0 p) (fun _ => t0 _) fun i _ => by rw [h2,pix H _ h (udl ..)]
  have h4 (t u) : uT4 z t u=RP (pr (b1 z) u) (pr (b1 z) t) := (half (linl (prR (t1 z) t)) (t1 z (uJ u)) (fun k => t0 (ud z (uI u) k)) fun i _ => by rw [h3 _ _ _ (udl ..),mul_comm]).trans (by rw [mul_comm]; /-> ⊢ RP ((cb (un z (uI u)) (uC z (uI u)) fun k => b0 (ud z (uI u) k)) * b1 z (uJ u)) (pr (b1 z) t) = RP (pr (b1 z) u) (pr (b1 z) t) -/ rfl)
  have h5 (t j p) (h : p<98) : uT5 z t j p=RP (b1 z p*b2 z j) (pr (b1 z) t) := half (linl (prR (t1 z) t)) (t1 z p) (t1 z) fun i k => by rw [h4,pix H _ h (uml k)]
  have h6 (t u) : uT6 z t u=RP (pr (b2 z) u) (pr (b1 z) t) := half (linl (prR (t1 z) t)) (tb2 z (uI u)) (t1 z) fun i k => by rw [h5 _ _ _ (uml k),mul_comm]
  have h7 (t j p) (h : p<98) : uT7 z t j p=RP (pr (b2 z) t) (b1 z p*b2 z j) := half (linr (prR (tb2 z) t)) (t1 z p) (t1 z) fun i k => by rw [h6,pix H _ h (uml k)]
  exact half (linr (prR (tb2 z) t)) (tb2 z (uI u)) (t1 z) fun i k => by rw [h7 _ _ _ (uml k),mul_comm]
theorem uh_eq (z i j) : uh z i j=form₁ VV (b2 z i) (b2 z j)/6 := by
  unfold uh b2 cb; rw [form₁_sum_sum VV1 _ _ _ _ (fun i _ => t1 z i) (fun i _ => t1 z i)]; congr 1; sc p hp; sc q hq; congr 2
  --> p : ℕ;  hp : p < um i;  q : ℕ;  hq : q < um j  ⊢ uH z p q = form₁ VV (b1 z p) (b1 z q)
  unfold uH b1 cb; rw [form₁_sum_sum VV1 _ _ _ _ (fun i _ => t0 _) (fun i _ => t0 _)]; sc k hk; sc l hl
  --> k : ℕ;  hk : k < un z p;  l : ℕ;  hl : l < un z q
  --> ⊢ uC z p k * HH (922 + ud z p k) (922 + ud z q l) * uC z q l = uC z p k * form₁ VV (b0 (ud z p k)) (b0 (ud z q l)) * uC z q l
  rw [HH_in,b0,eta_form _ (t0 _)]; /-> ⊢ uC z p k * ⟪eta (922 + ud z p k), gam (922 + ud z q l)⟫ * uC z q l = uC z p k * ⟪eta (922 + ud z p k), II (b0 (ud z q l))⟫ * uC z q l -/ rfl
theorem orb (H : N7.Facts) {z} (hz : z<2) : Orbitals 56 (b2 z) := by
  have u0 {i p} (h : i<p) : uU z i p=0 := by rw [uU,if_pos h]
  have : b2 z=combine 56 (b1 z) (uU z) := by
    ext i x; rw [combine,b2,cb]; /-> i : ℕ;  x : Space  ⊢ ∑ i_1 ∈ range (um i), uU z i i_1 * b1 z i_1 x = ∑ p ∈ range 56, uU z i p * b1 z p x -/ exact (trunc (by unfold um; omega) fun p a b => by rw [u0 (by unfold um at *; omega),zero_mul]).symm
  rw [this]; refine orbitals_of_gramSchmidt (fun p _ => t1 z p) (uS z) (fun i p => if i=p then 1 else 0) (uW z) (fun p _ q _ => ?_) (fun j hj i hi => ?_) (fun i p => ?_) (H.2.1 z hz)
  --> p : ℕ;  x✝¹ : p < 56;  q : ℕ;  x✝ : q < 56  ⊢ ∫ (y : Space), b1 z p y * b1 z q y = uS z p q
  · unfold b1 cb; rw [integral_sum_mul_sum]; simp only [uS,SS_eq,b0]; /-> ⊢ ∀ i ∈ range (un z p), ∀ j ∈ range (un z q), Integrable (fun x => b0 (ud z p i) x * b0 (ud z q j) x) volume -/ exact fun i _ j _ => (rp (t0 _) (t0 _)).integrable
  --> j : ℕ;  hj : j < 56;  i : ℕ;  hi : i ≤ j
  --> ⊢ uW z i j = (∑ p ∈ range 56, (if j = p then 1 else 0) * ∑ q ∈ range 56, uS z p q * if i = q then 1 else 0) - ∑ k ∈ range i, uW z k j * uW z k i / uW z k k
  · rw [uW]; /-> ⊢ uS z j i - … = (∑ p ∈ range 56, (if j = p then 1 else 0) * ∑ q ∈ range 56, uS z p q * if i = q then 1 else 0) - ∑ k ∈ range i, uW z k j * uW z k i / uW z k k -/ simp [hj,hi.trans_lt hj,sum_attach (f:=fun k => uW z k j*uW z k i/uW z k k)]
  --> i p : ℕ
  --> ⊢ uU z i p = ((if i = p then 1 else 0) - ∑ k ∈ range i, uW z k i / √(uW z k k) * uU z k p) / √(uW z i i)
  · by_cases h : i<p
    --> h : i < p
    · rw [u0 h,if_neg h.ne,sum_eq_zero fun k hk => by rw [u0 ((mem_range.1 hk).trans h),mul_zero]]; /-> ⊢ 0 = (0 - 0) / √(uW z i i) -/ simp
    --> h : ¬i < p
    · rw [uU,if_neg h,one0]; try rw [sum_attach (f:=fun k => uW z k i/√(uW z k k)*uU z k p)]
end Ua
end
end W
end

-- Module Ub
section
namespace W
open Finset Numerics QM MeasureTheory Real
open scoped RealInnerProductSpace
set_option maxHeartbeats 200000
attribute [local irreducible] Finset.sum Finset.range
noncomputable section
namespace Ub
open QM.CI
irreducible_def DT : Vec →ₗ[ℝ] Vec →ₗ[ℝ] ℝ := QM.CI.dot 112
theorem Dcomm (u v) : DT u v=DT v u := by rw [DT_def,dot_comm]
theorem Dcre {p} (h : p<112) (u v) : DT (cre p u) v=DT u (ann p v) := by rw [DT_def,dot_cre h]
def Q (X : ℕ → ℕ → ℕ → ℕ → ℝ) (u v : Vec) : ℝ := Σ[p<112] Σ[q<112] Σ[r<112] Σ[s<112] X p q r s*DT (ann r (ann p u)) (ann s (ann q v))
theorem st1 {n} {a : Fin (n+1) → ℕ} (h : ∀ i, a i<112) (w : ℕ → Vec) : Σ[p<112] DT (ann p (ket a)) (w p)=∑ i : Fin (n+1), (-1)^i.1*DT (ket (a∘i.succAbove)) (w (a i)) := by
  simp only [ann_ket,map_sum,LinearMap.sum_apply]; rw [sum_comm]; refine sum_congr rfl fun i _ => ?_
  --> i : Fin (n + 1);  x✝ : i ∈ univ
  --> ⊢ ∑ x ∈ range 112, (DT (if x = a i then (-1) ^ ↑i • ket (a ∘ i.succAbove) else 0)) (w x) = …
  rw [sum_eq_single_of_mem (a i) (mem_range.2 (h i)) fun p _ k => by simp [k]]; /-> ⊢ (DT (if a i = a i then (-1) ^ ↑i • ket (a ∘ i.succAbove) else 0)) (w (a i)) = … -/ simp
theorem dann {p} (h : p<112) (u v) : DT (ann p u) v=DT u (cre p v) := by rw [Dcomm,← Dcre h,Dcomm]
theorem st2 {n} {a : Fin (n+2) → ℕ} (h : ∀ i, a i<112) (w : ℕ → ℕ → Vec) : Σ[p<112] Σ[r<112] DT (ann r (ann p (ket a))) (w p r)=∑ i : Fin (n+2), ∑ j : Fin (n+1), (-1)^i.1*((-1)^j.1*DT (ket ((a∘i.succAbove)∘j.succAbove)) (w (a i) (a (i.succAbove j)))) := by
  trans Σ[p<112] DT (ann p (ket a)) (Σ[r<112] cre r (w p r))
  --> ⊢ … = ∑ p ∈ range 112, (DT ((ann p) (ket a))) (∑ r ∈ range 112, (cre r) (w p r))
  · sc p hp; rw [map_sum]; sc r hr; /-> p : ℕ;  hp : p < 112;  r : ℕ;  hr : r < 112  ⊢ (DT ((ann r) ((ann p) (ket a)))) (w p r) = (DT ((ann p) (ket a))) ((cre r) (w p r)) -/ rw [dann hr]
  --> ⊢ ∑ p ∈ range 112, (DT ((ann p) (ket a))) (∑ r ∈ range 112, (cre r) (w p r)) = …
  rw [st1 h]; refine sum_congr rfl fun i _ => ?_
  --> i : Fin (n + 1 + 1);  x✝ : i ∈ univ
  --> ⊢ (-1) ^ ↑i * (DT (ket (a ∘ i.succAbove))) (∑ r ∈ range 112, (cre r) (w (a i) r)) = …
  rw [← mul_sum]; refine congrArg _ (Eq.trans ?_ (st1 (a:=a∘i.succAbove) (fun _ => h _) (w (a i))))
  --> ⊢ … = ∑ p ∈ range 112, (DT ((ann p) (ket (a ∘ i.succAbove)))) (w (a i) p)
  rw [map_sum]; sc r hr; /-> r : ℕ;  hr : r < 112  ⊢ (DT (ket (a ∘ i.succAbove))) ((cre r) (w (a i) r)) = (DT ((ann r) (ket (a ∘ i.succAbove)))) (w (a i) r) -/ rw [dann hr]
theorem dk {n} {a e : Fin n → ℕ} (h : ∀ i, a i<112) (p : StrictMono a) (q : StrictMono e) : DT (ket a) (ket e)=if a=e then 1 else 0 := by
  rw [DT_def,dot_ket h]; split_ifs with k
  --> k : a = e  ⊢ (agree a e).det = 1
  · rw [← Matrix.det_one (n:=Fin n) (R:=ℝ)]; congr 1; ext i j; /-> i j : Fin n  ⊢ agree a e i j = 1 i j -/ simp [agree,k,q.injective.eq_iff,Matrix.one_apply]
  --> k : ¬a = e  ⊢ (agree a e).det = 0
  by_cases x : ∀ i, ∃ j, a i=e j
  --> x : ∀ (i : Fin n), ∃ j, a i = e j
  · choose f hf using x
    --> f : Fin n → Fin n;  hf : ∀ (i : Fin n), a i = e (f i)
    have m : StrictMono f := fun i j l => q.lt_iff_lt.1 (by rw [← hf,← hf]; /-> i j : Fin n;  l : i < j  ⊢ a i < a j -/ exact p l)
    exact (k (funext fun i => by rw [hf]; exact congrArg e (le_antisymm (m.le_id i) (m.id_le i)))).elim
  --> x : ¬∀ (i : Fin n), ∃ j, a i = e j
  push Not at x; obtain ⟨i,x⟩ := x
  --> i : Fin n;  x : ∀ (j : Fin n), a i ≠ e j
  exact Matrix.det_eq_zero_of_row_eq_zero i fun j => by simp [agree,x j]
def ka (z a : ℕ) (k : Fin 7) : ℕ := uo z a k
theorem uol (z a k) : uo z a k<112 := by unfold uo; /-> ⊢ (dn 53 (17500 * (7 * z + k) + a) % 56 + if k < 4 + z then 0 else 56) < 112 -/ split_ifs <;> omega
theorem kal (z a k) : ka z a k<112 := uol ..
theorem usa_eq {n} (i : Fin (n+1)) (j : Fin n) : (i.succAbove j).1=usa i j := by
  unfold Fin.succAbove usa; simp only [Fin.lt_def,Fin.val_castSucc]; split_ifs <;> rfl
theorem code (f g : ℕ → ℕ) (a : ∀ k, f k<112) (b : ∀ k, g k<112) : Σ[k<5] f k*128^k=Σ[k<5] g k*128^k ↔ ∀ k : Fin 5, f k=g k := by
  have := a 0; have := a 1; have := a 2; have := a 3; have := b 0; have := b 1; have := b 2; have := b 3
  --> this✝⁶ : f 0 < 112;  this✝⁵ : f 1 < 112;  this✝⁴ : f 2 < 112;  this✝³ : f 3 < 112;  this✝² : g 0 < 112
  --> this✝¹ : g 1 < 112;  this✝ : g 2 < 112;  this : g 3 < 112
  simp [sum_range_succ,Fin.forall_fin_succ]; /-> ⊢ f 0 + f 1 * 128 + f 2 * 16384 + f 3 * 2097152 + f 4 * 268435456 = g 0 + g 1 * 128 + g 2 * 16384 + g 3 * 2097152 + g 4 * 268435456 ↔ f 0 = g 0 ∧ f 1 = g 1 ∧ f 2 = g 2 ∧ f 3 = g 3 ∧ f 4 = g 4 -/ omega
theorem ucd_eq (z a b i j k l) : ucd z a i j=ucd z b k l ↔ ∀ x : Fin 5, uo z a (usa i (usa j x))=uo z b (usa k (usa l x)) := code (fun x => uo z a (usa i (usa j x))) (fun x => uo z b (usa k (usa l x))) (fun _ => uol ..) (fun _ => uol ..)
theorem Qk (H : N7.Facts) {z a b} (hz : z<2) (ha : a<17500) (hb : b<17500) (w) : Q (uWW w z) (ket (ka z a)) (ket (ka z b))=Σ[i<7] Σ[j<6] uin w z a b i j := by
  have m {a} (h : a<17500) (i : Fin 7) (j : Fin 6) : StrictMono ((ka z a∘i.succAbove)∘j.succAbove) :=
    ((Fin.strictMono_iff_lt_succ.2 fun k => H.2.2.1 z hz a h k k.2).comp (Fin.strictMono_succAbove i)).comp (Fin.strictMono_succAbove j)
  trans Σ[p<112] Σ[r<112] DT (ann r (ann p (ket (ka z a)))) (Σ[q<112] Σ[s<112] uWW w z p q r s•ann s (ann q (ket (ka z b))))
  --> ⊢ … = ∑ p ∈ range 112, ∑ r ∈ range 112, (DT ((ann r) ((ann p) (ket (ka z a))))) (∑ q ∈ range 112, ∑ s ∈ range 112, uWW w z p q r s • (ann s) ((ann q) (ket (ka z b))))
  · rw [Q]; sc p hp; rw [sum_comm]; /-> p : ℕ;  hp : p < 112  ⊢ ∑ y ∈ range 112, ∑ x ∈ range 112, ∑ s ∈ range 112, uWW w z p x y s * (DT ((ann y) ((ann p) (ket (ka z a))))) ((ann s) ((ann x) (ket (ka z b)))) = … -/ simp only [map_sum,map_smul,smul_eq_mul]
  --> ⊢ ∑ p ∈ range 112, ∑ r ∈ range 112, (DT ((ann r) ((ann p) (ket (ka z a))))) (∑ q ∈ range 112, ∑ s ∈ range 112, uWW w z p q r s • (ann s) ((ann q) (ket (ka z b)))) = …
  rw [st2 (kal z a),sum_range (n:=7)]; refine sum_congr rfl fun i _ => ?_
  --> i : Fin (5 + 2);  x✝ : i ∈ univ
  --> ⊢ ∑ j, (-1) ^ ↑i * ((-1) ^ ↑j * (DT (ket ((ka z a ∘ i.succAbove) ∘ j.succAbove))) (∑ q ∈ range 112, ∑ s ∈ range 112, uWW w z (ka z a i) q (ka z a (i.succAbove j)) s • (ann s) ((ann q) (ket (ka z b))))) = ∑ j ∈ range 6, uin w z a b (↑i) j
  rw [sum_range (n:=6)]; refine sum_congr rfl fun j _ => ?_
  --> j : Fin (5 + 1);  x✝ : j ∈ univ  ⊢ … = uin w z a b ↑i ↑j
  have x (u) (X : ℕ → ℕ → ℝ) (v : ℕ → ℕ → Vec) : DT u (Σ[q<112] Σ[s<112] X q s•v q s)=Σ[q<112] Σ[s<112] DT (v q s) (X q s•u) := by
    simp only [map_sum,map_smul]; sc q hq; sc s hs; /-> q : ℕ;  hq : q < 112;  s : ℕ;  hs : s < 112  ⊢ X q s • (DT u) (v q s) = X q s • (DT (v q s)) u -/ rw [Dcomm]
  rw [x,st2 (kal z b),uin]; simp only [sum_range,mul_sum]; refine sum_congr rfl fun k _ => sum_congr rfl fun l _ => ?_
  --> k : Fin (5 + 2);  x✝¹ : k ∈ univ;  l : Fin (5 + 1);  x✝ : l ∈ univ
  --> ⊢ (-1) ^ ↑i * ((-1) ^ ↑j * ((-1) ^ ↑k * ((-1) ^ ↑l * (DT (ket ((ka z b ∘ k.succAbove) ∘ l.succAbove))) (uWW w z (ka z a i) (ka z b k) (ka z a (i.succAbove j)) (ka z b (k.succAbove l)) • ket …)))) = if ucd z a ↑i ↑j = ucd z b ↑k ↑l then usn (↑i + ↑j + ↑k + ↑l) * uWW w z (uo z a ↑i) (uo z b ↑k) (uo z a (usa ↑i ↑j)) (uo z b (usa ↑k ↑l)) else 0
  rw [map_smul,Dcomm,dk (a:=(ka z a∘i.succAbove)∘j.succAbove) (fun _ => kal ..) (m ha i j) (m hb k l)]
  --> ⊢ (-1) ^ ↑i * ((-1) ^ ↑j * ((-1) ^ ↑k * ((-1) ^ ↑l * … • if (ka z a ∘ i.succAbove) ∘ j.succAbove = (ka z b ∘ k.succAbove) ∘ l.succAbove then 1 else 0))) = …
  simp only [ucd_eq,funext_iff,Function.comp,ka,usa_eq,usn,one0,smul_eq_mul]; /-> ⊢ (-1) ^ ↑i * ((-1) ^ ↑j * ((-1) ^ ↑k * ((-1) ^ ↑l * (… * if ∀ (x : Fin 5), uo z a (usa (↑i) (usa ↑j ↑x)) = uo z b (usa (↑k) (usa ↑l ↑x)) then 1 else 0)))) = if ∀ (x : Fin 5), uo z a (usa (↑i) (usa ↑j ↑x)) = uo z b (usa (↑k) (usa ↑l ↑x)) then (-1) ^ (↑i + ↑j + ↑k + ↑l) * uWW w z (uo z a ↑i) (uo z b ↑k) (uo z a (usa ↑i ↑j)) (uo z b (usa ↑k ↑l)) else 0 -/ split_ifs <;> ring
theorem uel_eq (H : N7.Facts) {z a b} (hz : z<2) (ha : a<17500) (hb : b<17500) (w) : uel w z a b=uf z a*uf z b*Q (uWW w z) (ket (ka z a)) (ket (ka z b)) := by
  have o (p) : unm z b p ≤ 1 := prod_le_one' fun _ _ => by split_ifs <;> omega
  have k (i j) (hi : i<7) (hj : j<6) (h : Σ[k<7] unm z b (uo z a k)≠unm z b (uo z a i)+unm z b (uo z a (usa i j))) : uin w z a b i j=0 := by
    refine sum_eq_zero fun k _ => sum_eq_zero fun l _ => if_neg fun e => h ?_
    --> k : ℕ;  x✝¹ : k ∈ range 7;  l : ℕ;  x✝ : l ∈ range 6;  e : ucd z a i j = ucd z b k l
    --> ⊢ ∑ k ∈ range 7, unm z b (uo z a k) = unm z b (uo z a i) + unm z b (uo z a (usa i j))
    rw [sum_range,Fin.sum_univ_succAbove _ ⟨i,hi⟩,Fin.sum_univ_succAbove _ ⟨j,hj⟩,sum_eq_zero]; /-> ⊢ unm z b (uo z a ↑⟨i, hi⟩) + (unm z b (uo z a ↑(⟨i, hi⟩.succAbove ⟨j, hj⟩)) + 0) = … -/ simp only [usa_eq,add_zero]
    --> ⊢ ∀ x ∈ univ, unm z b (uo z a ↑(⟨i, hi⟩.succAbove (⟨j, hj⟩.succAbove x))) = 0
    intro x _; simp only [usa_eq,(ucd_eq ..).1 e x]
    --> x : Fin 5;  a✝ : x ∈ univ  ⊢ unm z b (uo z b (usa k (usa l ↑x))) = 0
    exact prod_eq_zero (i:=usa k (usa l x)) (mem_range.2 (by unfold usa; split_ifs <;> omega)) (if_pos rfl)
  rw [Qk H hz ha hb,uel]; try dsimp only
  --> ⊢ (if 2 < ∑ k ∈ range 7, unm z b (uo z a k) then 0 else uf z a * uf z b * ∑ i ∈ range 7, ∑ j ∈ range 6, if ∑ k ∈ range 7, unm z b (uo z a k) = unm z b (uo z a i) + unm z b (uo z a (usa i j)) then uin w z a b i j else 0) = uf z a * uf z b * ∑ i ∈ range 7, ∑ j ∈ range 6, uin w z a b i j
  split_ifs with h
  --> h : 2 < ∑ k ∈ range 7, unm z b (uo z a k)
  --> ⊢ 0 = uf z a * uf z b * ∑ i ∈ range 7, ∑ j ∈ range 6, uin w z a b i j
  · rw [sum_eq_zero fun i hi => sum_eq_zero fun j hj => k i j (mem_range.1 hi) (mem_range.1 hj) (by have := o (uo z a i); have := o (uo z a (usa i j)); omega),mul_zero]
  --> h : ¬2 < ∑ k ∈ range 7, unm z b (uo z a k)  ⊢ (uf z a * uf z b * …) = …
  refine congrArg _ ?_; sc i hi; sc j hj; split_ifs with h; rfl; /-> i : ℕ;  hi : i < 7;  j : ℕ;  hj : j < 6;  h : ¬∑ k ∈ range 7, unm z b (uo z a k) = unm z b (uo z a i) + unm z b (uo z a (usa i j))  ⊢ 0 = uin w z a b i j -/ rw [k i j hi hj h]
theorem num {n} {a : Fin n → ℕ} (h : ∀ i, a i<112) (v) : Σ[p<112] DT (ann p (ket a)) (ann p v)=n*DT (ket a) v := by
  trans Σ[p<112] ∑ i, if p=a i then DT (ket a) v else 0
  --> ⊢ … = ∑ p ∈ range 112, ∑ i, if p = a i then (DT (ket a)) v else 0
  · sc p hp; rw [← Dcre hp,cre_ann_ket,map_sum,LinearMap.sum_apply]; refine sum_congr rfl fun i _ => ?_
    --> p : ℕ;  hp : p < 112;  i : Fin n;  x✝ : i ∈ univ
    --> ⊢ (DT (if p = a i then ket (Function.update a i p) else 0)) v = if p = a i then (DT (ket a)) v else 0
    split_ifs with k <;> simp [k]
  --> ⊢ (∑ p ∈ range 112, ∑ i, if p = a i then (DT (ket a)) v else 0) = ↑n * (DT (ket a)) v
  rw [sum_comm]; /-> ⊢ (∑ y, ∑ x ∈ range 112, if x = a y then (DT (ket a)) v else 0) = ↑n * (DT (ket a)) v -/ simp [h]
theorem Q1 {a : Fin 7 → ℕ} (h : ∀ i, a i<112) (v) (X : ℕ → ℕ → ℝ) : Q (fun p q r s => if r=s then X p q else 0) (ket a) v=Σ[p<112] Σ[q<112] 6*X p q*DT (ann p (ket a)) (ann q v) := by
  have x (p w) : Σ[r<112] DT (ann r (ann p (ket a))) (ann r w)=6*DT (ann p (ket a)) w := by
    rw [ann_ket]; simp only [map_sum,LinearMap.sum_apply]; rw [sum_comm,mul_sum]; refine sum_congr rfl fun i _ => ?_
    --> i : Fin (6 + 1);  x✝ : i ∈ univ
    --> ⊢ ∑ x ∈ range 112, (DT ((ann x) (if p = a i then (-1) ^ ↑i • ket (a ∘ i.succAbove) else 0))) ((ann x) w) = 6 * (DT (if p = a i then (-1) ^ ↑i • ket (a ∘ i.succAbove) else 0)) w
    split_ifs; swap; /-> h✝ : ¬p = a i  ⊢ ∑ x ∈ range 112, (DT ((ann x) 0)) ((ann x) w) = 6 * (DT 0) w -/ simp
    --> h✝ : p = a i
    --> ⊢ ∑ x ∈ range 112, (DT ((ann x) ((-1) ^ ↑i • ket (a ∘ i.succAbove)))) ((ann x) w) = 6 * (DT ((-1) ^ ↑i • ket (a ∘ i.succAbove))) w
    simp only [map_smul,LinearMap.smul_apply,smul_eq_mul,← mul_sum]; rw [num (a:=a∘i.succAbove) fun _ => h _]; push_cast; /-> ⊢ (-1) ^ ↑i * (6 * (DT (ket (a ∘ i.succAbove))) w) = 6 * ((-1) ^ ↑i * (DT (ket (a ∘ i.succAbove))) w) -/ ring
  rw [Q]; sc p hp; sc q hq; rw [mul_comm 6,mul_assoc,← x,mul_sum]; sc r hr; /-> p : ℕ;  hp : p < 112;  q : ℕ;  hq : q < 112;  r : ℕ;  hr : r < 112  ⊢ ∑ s ∈ range 112, (if r = s then X p q else 0) * (DT ((ann r) ((ann p) (ket a)))) ((ann s) ((ann q) v)) = X p q * (DT ((ann r) ((ann p) (ket a)))) ((ann r) ((ann q) v)) -/ simp [hr]
theorem Qa (X Y u v) : Q (fun p q r s => X p q r s+Y p q r s) u v=Q X u v+Q Y u v := by simp only [Q,add_mul,sum_add_distrib]
def SP : Module.End ℝ Vec := Σ[p<56] cre p*ann (56+p)
theorem SP_ap (v) : SP v=Σ[p<56] cre p (ann (56+p) v) := by simp only [SP,LinearMap.sum_apply,Module.End.mul_apply]
theorem hi56 (f : ℕ → ℝ) : Σ[p<112] (if 56 ≤ p then f p else 0)=Σ[p<56] f (56+p) := by
  rw [show 112=56+56 from rfl,sum_range_add,sum_eq_zero fun p h => if_neg (mem_range.1 h).not_ge]; /-> ⊢ (0 + ∑ x ∈ range 56, if 56 ≤ 56 + x then f (56 + x) else 0) = ∑ p ∈ range 56, f (56 + p) -/ simp
theorem QS {a : Fin 7 → ℕ} (h : ∀ i, a i<112) (v) : Q uW1 (ket a) v=6*DT (SP (ket a)) (SP v) := by
  have : uW1=fun p q r s => (if r=s then if p=q then if 56 ≤ p then 1 else 0 else 0 else 0)+(if q=56+r then if p=56+s then -6 else 0 else 0) := by
    ext p q r s; simp only [uW1,ite_and]; /-> p q r s : ℕ  ⊢ ((if r = s then if p = q then if 56 ≤ p then 1.0 else 0 else 0 else 0) - if p = 56 + s then if q = 56 + r then 6.0 else 0 else 0) = … -/ split_ifs <;> norm_num
  rw [this,Qa,Q1 h]; generalize ket a=u
  --> u : Vec
  --> ⊢ ∑ p ∈ range 112, ∑ q ∈ range 112, (6 * if p = q then if 56 ≤ p then 1 else 0 else 0) * (DT ((ann p) u)) ((ann q) v) + Q (fun p q r s => if q = 56 + r then if p = 56 + s then -6 else 0 else 0) u v = 6 * (DT (SP u)) (SP v)
  have x (f : ℕ → ℝ) (q) (h : q<112) : Σ[r<112] (if q=56+r then f r else 0)=if 56 ≤ q then f (q-56) else 0 := by
    split_ifs with k
    --> k : 56 ≤ q  ⊢ (∑ r ∈ range 112, if q = 56 + r then f r else 0) = f (q - 56)
    · rw [sum_eq_single_of_mem (q-56) (mem_range.2 (by omega)) fun _ _ _ => if_neg (by omega),if_pos (by omega)]
    --> k : ¬56 ≤ q  ⊢ (∑ r ∈ range 112, if q = 56 + r then f r else 0) = 0
    · exact sum_eq_zero fun _ _ => if_neg (by omega)
  trans Σ[p<112] if 56 ≤ p then 6*DT (ann p u) (ann p v)+Σ[q<112] (if 56 ≤ q then -6*DT (ann (q-56) (ann p u)) (ann (p-56) (ann q v)) else 0) else 0
  --> ⊢ … = ∑ p ∈ range 112, if 56 ≤ p then 6 * (DT ((ann p) u)) ((ann p) v) + ∑ q ∈ range 112, if 56 ≤ q then -6 * (DT ((ann (q - 56)) ((ann p) u))) ((ann (p - 56)) ((ann q) v)) else 0 else 0
  · rw [Q,← sum_add_distrib]; sc p hp; simp only [ite_mul,zero_mul,sum_ite_irrel,sum_const_zero,x _ p hp]
    --> p : ℕ;  hp : p < 112
    --> ⊢ (… + ∑ x ∈ range 112, ∑ x_1 ∈ range 112, if x = 56 + x_1 then if 56 ≤ p then -6 * (DT ((ann x_1) ((ann p) u))) ((ann (p - 56)) ((ann x) v)) else 0 else 0) = …
    by_cases k : 56 ≤ p; swap; /-> k : ¬56 ≤ p -/ simp [k]
    --> k : 56 ≤ p
    simp only [k,if_true]; refine congrArg₂ (·+·) (by simp [hp]) ?_; sc q hq; /-> q : ℕ;  hq : q < 112  ⊢ (∑ x ∈ range 112, if q = 56 + x then -6 * (DT ((ann x) ((ann p) u))) ((ann (p - 56)) ((ann q) v)) else 0) = … -/ rw [x _ q hq]
  --> ⊢ (∑ p ∈ range 112, if 56 ≤ p then 6 * (DT ((ann p) u)) ((ann p) v) + ∑ q ∈ range 112, if 56 ≤ q then -6 * (DT ((ann (q - 56)) ((ann p) u))) ((ann (p - 56)) ((ann q) v)) else 0 else 0) = 6 * (DT (SP u)) (SP v)
  simp only [hi56,Nat.add_sub_cancel_left]; rw [SP_ap u,map_sum,LinearMap.sum_apply,mul_sum]; sc p hp
  --> p : ℕ;  hp : p < 56
  --> ⊢ 6 * (DT ((ann (56 + p)) u)) ((ann (56 + p)) v) + ∑ x ∈ range 56, -6 * (DT ((ann x) ((ann (56 + p)) u))) ((ann p) ((ann (56 + x)) v)) = 6 * (DT ((cre p) ((ann (56 + p)) u))) (SP v)
  rw [Dcre (by omega),SP_ap,map_sum]; simp only [ann_cre,sum_sub_distrib,sum_ite_eq,mem_range,hp,if_true,map_sub,map_sum]
  --> ⊢ … = 6 * ((DT ((ann (56 + p)) u)) ((ann (56 + p)) v) - ∑ x ∈ range 56, (DT ((ann (56 + p)) u)) ((cre x) ((ann p) ((ann (56 + x)) v))))
  rw [mul_sub,sub_eq_add_neg,← neg_mul,mul_sum]; refine congrArg _ ?_; sc q hq; /-> q : ℕ;  hq : q < 56  ⊢ -6 * (DT ((ann q) ((ann (56 + p)) u))) ((ann p) ((ann (56 + q)) v)) = -6 * (DT ((ann (56 + p)) u)) ((cre q) ((ann p) ((ann (56 + q)) v))) -/ rw [dann (p:=q) (by omega)]
def wd : {n : ℕ} → (Fin n → ℕ → ℝ) → Vec
  | 0,_ => ket Fin.elim0
  | _+1,f => Σ[p<112] f 0 p•cre p (wd (Fin.tail f))
theorem wd_s {n} (f : Fin (n+1) → ℕ → ℝ) (v) : DT v (wd f)=Σ[p<112] DT (ann p v) (f 0 p•wd (Fin.tail f)) := by
  rw [wd,map_sum]; sc p hp; /-> p : ℕ;  hp : p < 112  ⊢ (DT v) (f 0 p • (cre p) (wd (Fin.tail f))) = (DT ((ann p) v)) (f 0 p • wd (Fin.tail f)) -/ rw [dann hp,map_smul (cre p)]
theorem wd_k {n} (f : Fin n → ℕ → ℝ) (a : Fin n → ℕ) (h : ∀ i, a i<112) : DT (ket a) (wd f)=(Matrix.of fun i k => f i (a k)).det := by
  induction n with
  --> f : Fin 0 → ℕ → ℝ;  a : Fin 0 → ℕ;  h : ∀ (i : Fin 0), a i < 112
  | zero => rw [wd,DT_def,dot_ket h]; /-> ⊢ (agree a Fin.elim0).det = (Matrix.of fun i k => f i (a k)).det -/ simp
  | succ n I =>
    --> I : ∀ (f : Fin n → ℕ → ℝ) (a : Fin n → ℕ), (∀ (i : Fin n), a i < 112) → (DT (ket a)) (wd f) = (Matrix.of fun i k => f i (a k)).det
    --> f : Fin (n + 1) → ℕ → ℝ;  a : Fin (n + 1) → ℕ;  h : ∀ (i : Fin (n + 1)), a i < 112
    rw [wd_s,st1 h,Matrix.det_succ_row_zero]; refine sum_congr rfl fun i _ => ?_
    --> i : Fin (n + 1);  x✝ : i ∈ univ
    --> ⊢ (-1) ^ ↑i * (DT (ket (a ∘ i.succAbove))) (f 0 (a i) • wd (Fin.tail f)) = (-1) ^ ↑i * Matrix.of (fun i k => f i (a k)) 0 i * ((Matrix.of fun i k => f i (a k)).submatrix Fin.succ i.succAbove).det
    rw [map_smul,I _ (a∘i.succAbove) fun _ => h _,mul_assoc]; /-> ⊢ (-1) ^ ↑i * f 0 (a i) • (Matrix.of fun i_1 k => Fin.tail f i_1 ((a ∘ i.succAbove) k)).det = (-1) ^ ↑i * (… * …) -/ rfl
def shf (g : ℕ → ℝ) (p : ℕ) : ℝ := if 56 ≤ p then g (p-56) else 0
theorem wd_S {n} (f : Fin n → ℕ → ℝ) (v) : DT (SP v) (wd f)=∑ i, DT v (wd (Function.update f i (shf (f i)))) := by
  induction n generalizing v with
  | zero =>
    --> f : Fin 0 → ℕ → ℝ
    rw [Fin.sum_univ_zero,wd,SP_ap,map_sum,LinearMap.sum_apply]; refine sum_eq_zero fun p hp => ?_
    --> p : ℕ;  hp : p ∈ range 56  ⊢ (DT ((cre p) ((ann (56 + p)) v))) (ket Fin.elim0) = 0
    rw [Dcre (by have := mem_range.1 hp; omega),ket,ann_basis]; /-> ⊢ (DT ((ann (56 + p)) v)) (if p ∈ ∅ then phase p ∅ • basis (∅.erase p) else 0) = 0 -/ simp
  | succ n I =>
    --> I : ∀ (f : Fin n → ℕ → ℝ) (v : Vec), (DT (SP v)) (wd f) = ∑ i, (DT v) (wd (Function.update f i (shf (f i))))
    --> f : Fin (n + 1) → ℕ → ℝ
    have x (p) : ann p (SP v)=(if p<56 then ann (56+p) v else 0)+SP (ann p v) := by
      simp only [SP_ap,map_sum,ann_cre,sum_sub_distrib,sum_ite_eq,mem_range]; rw [sub_eq_add_neg,← sum_neg_distrib]; refine congrArg _ ?_; sc q hq; /-> q : ℕ;  hq : q < 56  ⊢ -(cre q) ((ann p) ((ann (56 + q)) v)) = (cre q) ((ann (56 + q)) ((ann p) v)) -/ rw [ann_ann,map_neg,neg_neg]
    rw [Fin.sum_univ_succ]; simp only [wd_s,x,map_add,LinearMap.add_apply,mul_add,sum_add_distrib,map_smul,smul_eq_mul]; refine congrArg₂ (fun a b : ℝ => a+b) ?_ ?_
    --> ⊢ ∑ x ∈ range 112, f 0 x * (DT (if x < 56 then (ann (56 + x)) v else 0)) (wd (Fin.tail f)) = ∑ x ∈ range 112, Function.update f 0 (shf (f 0)) 0 x * (DT ((ann x) v)) (wd (Fin.tail (Function.update f 0 (shf (f 0)))))
    · simp only [Function.update_self,shf,ite_mul,zero_mul,hi56,Fin.tail_update_zero]
      --> ⊢ … = ∑ p ∈ range 56, f 0 (56 + p - 56) * (DT ((ann (56 + p)) v)) (wd (Fin.tail f))
      rw [trunc (k:=56) (by omega) fun p h _ => by simp [h.not_gt]]; sc p hp; /-> p : ℕ;  hp : p < 56  ⊢ f 0 p * (DT (if p < 56 then (ann (56 + p)) v else 0)) (wd (Fin.tail f)) = … -/ simp [hp]
    --> ⊢ ∑ x ∈ range 112, f 0 x * (DT (SP ((ann x) v))) (wd (Fin.tail f)) = ∑ x, ∑ x_1 ∈ range 112, Function.update f x.succ (shf (f x.succ)) 0 x_1 * (DT ((ann x_1) v)) (wd (Fin.tail (Function.update f x.succ (shf (f x.succ)))))
    · rw [sum_comm]; sc p hp; rw [I,mul_sum]; refine sum_congr rfl fun i _ => ?_
      --> p : ℕ;  hp : p < 112;  i : Fin n;  x✝ : i ∈ univ
      --> ⊢ f 0 p * (DT ((ann p) v)) (wd (Function.update (Fin.tail f) i (shf (Fin.tail f i)))) = Function.update f i.succ (shf (f i.succ)) 0 p * (DT ((ann p) v)) (wd (Fin.tail (Function.update f i.succ (shf (f i.succ)))))
      rw [Fin.tail_update_succ,Function.update_of_ne (Fin.succ_ne_zero i).symm]; /-> ⊢ … = f 0 p * (DT ((ann p) v)) (wd (Function.update (Fin.tail f) i (shf (f i.succ)))) -/ rfl
theorem spinD (φ : ℕ → Space → ℝ) (up : ℕ) (j : Fin 7) (hj : up ≤ j.1) (x : Config 7) : ∃ w, ∀ a : Fin 7 → ℕ, Lists 112 up (·/56) a →
    slater up (fun i => φ (a i%56)) x-∑ i : Fin 7 with i.1<up, slater up (fun i => φ (a i%56)) (x∘Equiv.swap i j)=DT (SP (ket a)) w := by
  obtain ⟨C,hC⟩ : ∃ C : ℝ, ∀ (φ : Fin 7 → Space → ℝ) x, slater up φ x=(Matrix.of fun i k => sameSpin up i k*φ k (x i)).det/C := ⟨_,fun _ _ => rfl⟩
  let R (s : Fin 7 → ℕ) (x : Config 7) (i : Fin 7) (p : ℕ) : ℝ := if p/56=s i then φ (p%56) (x i) else 0
  let s (i : Fin 7) : ℕ := if i.1<up then 0 else 1
  refine ⟨C⁻¹•wd (R (Function.update s j 0) x),fun a h => ?_⟩
  --> a : Fin 7 → ℕ;  h : CI.Lists 112 up (fun x => x / 56) a
  --> ⊢ … = (DT (SP (ket a))) (C⁻¹ • wd (R (Function.update s j 0) x))
  have e (x) : slater up (fun i => φ (a i%56)) x=C⁻¹*(Matrix.of fun i k => R s x i (a k)).det := by
    rw [hC,div_eq_inv_mul]; congr 3; ext i k; have := h.2 k; simp only at this; simp only [R,s,this,sameSpin]; /-> i k : Fin 7;  this : a k / 56 = if ↑k < up then 0 else 1  ⊢ (if ↑i < up ↔ ↑k < up then 1 else 0) * φ (a k % 56) (x i) = if (if ↑k < up then 0 else 1) = if ↑i < up then 0 else 1 then φ (a k % 56) (x i) else 0 -/ split_ifs <;> simp_all <;> omega
  have u (t i) : Function.update (R t x) i (shf (R t x i))=R (Function.update t i (t i+1)) x := by
    ext k p; by_cases e : k=i; swap; /-> k : Fin 7;  p : ℕ;  e : ¬k = i  ⊢ Function.update (R t x) i (shf (R t x i)) k p = R (Function.update t i (t i + 1)) x k p -/ simp [R,e]
    --> k : Fin 7;  p : ℕ;  e : k = i
    --> ⊢ Function.update (R t x) i (shf (R t x i)) k p = R (Function.update t i (t i + 1)) x k p
    simp only [e,Function.update_self,shf,R]; /-> ⊢ (if 56 ≤ p then if (p - 56) / 56 = t i then φ ((p - 56) % 56) (x i) else 0 else 0) = if p / 56 = t i + 1 then φ (p % 56) (x i) else 0 -/ split_ifs <;> first | rfl | omega | (congr 1; omega)
  simp only [e,← mul_sum,← mul_sub,map_smul,smul_eq_mul,wd_S,u,wd_k _ _ h.1]; refine congrArg _ ?_
  --> ⊢ (Matrix.of fun i k => R s x i (a k)).det - ∑ i with ↑i < up, (Matrix.of fun i_1 k => R s (x ∘ ⇑(Equiv.swap i j)) i_1 (a k)).det = ∑ x_1, (Matrix.of fun i k => R (Function.update (Function.update s j 0) x_1 (Function.update s j 0 x_1 + 1)) x i (a k)).det
  rw [sum_filter,← Fintype.sum_ite_eq' j (fun _ => (Matrix.of fun i k => R s x i (a k)).det),← sum_sub_distrib]; refine sum_congr rfl fun i _ => ?_
  --> i : Fin 7;  x✝ : i ∈ univ
  --> ⊢ ((if i = j then … else 0) - if ↑i < up then … else 0) = (Matrix.of fun i_1 k => R (Function.update (Function.update s j 0) i (Function.update s j 0 i + 1)) x i_1 (a k)).det
  have sj : s j=1 := if_neg hj.not_gt
  by_cases e : i=j
  --> e : i = j
  · rw [e,if_pos rfl,if_neg hj.not_gt,sub_zero,Function.update_idem,Function.update_self,zero_add,← sj,Function.update_eq_self]
  --> e : ¬i = j
  rw [if_neg e,Function.update_of_ne e]; split_ifs with l
  --> l : ↑i < up
  --> ⊢ 0 - … = (Matrix.of fun i_1 k => R (Function.update (Function.update s j 0) i (s i + 1)) x i_1 (a k)).det
  · have si : s i=0 := if_pos l
    have := Matrix.det_permute (Equiv.swap i j) (Matrix.of fun m k => R s (x∘Equiv.swap i j) m (a k))
    --> this : ((Matrix.of fun m k => R s (x ∘ ⇑(Equiv.swap i j)) m (a k)).submatrix (⇑(Equiv.swap i j)) id).det = ↑↑(Equiv.Perm.sign (Equiv.swap i j)) * (Matrix.of fun m k => R s (x ∘ ⇑(Equiv.swap i j)) m (a k)).det
    rw [Equiv.Perm.sign_swap e] at this; push_cast at this; rw [zero_sub,← neg_one_mul,← this]; congr 1; ext m k
    --> this : ((Matrix.of fun m k => R s (x ∘ ⇑(Equiv.swap i j)) m (a k)).submatrix (⇑(Equiv.swap i j)) id).det = -1 * (Matrix.of fun m k => R s (x ∘ ⇑(Equiv.swap i j)) m (a k)).det
    --> m k : Fin 7
    --> ⊢ (Matrix.of fun m k => R s (x ∘ ⇑(Equiv.swap i j)) m (a k)).submatrix (⇑(Equiv.swap i j)) id m k = Matrix.of (fun i_1 k => …) m k
    have : s (Equiv.swap i j m)=Function.update (Function.update s j 0) i (s i+1) m := by simp only [Function.update_apply,Equiv.swap_apply_def]; /-> ⊢ s (if m = i then j else if m = j then i else m) = if m = i then s i + 1 else if m = j then 0 else s m -/ split_ifs <;> omega
    simp [R,this]
  --> l : ¬↑i < up
  --> ⊢ 0 - 0 = (Matrix.of fun i_1 k => R (Function.update (Function.update s j 0) i (s i + 1)) x i_1 (a k)).det
  · rw [sub_zero]; refine (Matrix.det_eq_zero_of_row_eq_zero i fun k => if_neg ?_).symm
    --> k : Fin 7  ⊢ ¬a k / 56 = Function.update (Function.update s j 0) i (s i + 1) i
    have := h.1 k; simp only [Function.update_self,s,if_neg l]; /-> this : a k < 112  ⊢ ¬a k / 56 = 1 + 1 -/ omega
theorem null {v} (h : DT v v ≤ 0) (w) : DT v w=0 := by
  rw [DT_def] at *; generalize 112=n at *; rw [dot_apply] at *; have := (sum_eq_zero_iff_of_nonneg fun _ _ => mul_self_nonneg _).1 (h.antisymm (sum_nonneg fun _ _ => mul_self_nonneg _))
  --> n : ℕ;  h : ∑ A ∈ (range n).powerset, v A * v A ≤ 0;  this : ∀ i ∈ (range n).powerset, v i * v i = 0
  --> ⊢ ∑ A ∈ (range n).powerset, v A * w A = 0
  exact sum_eq_zero fun i k => by rw [mul_self_eq_zero.1 (this i k),zero_mul]
end Ub
end
end W
end

-- Module N3
def N3.Facts : Prop :=
  (∀ «u» : ℕ, «u» < (818 : ℕ) → (∀ «v» : ℕ, «v» < (818 : ℕ) → ((∀ «k» : ℕ, «k» < (5 : ℕ) → ((|((Nat.cast (Numerics.«PT» «u» «v» «k») : ℝ) - (Numerics.«PR» «u» «v» «k»))|) ≤ (0.6 : ℝ))) ∧ (((∑ «k» ∈ Finset.range (3 : ℕ), ((Numerics.«pc» «u» «v» «k») ^ (2 : ℕ))) ≤ (64 : ℝ)) ∧ (((0.001 : ℝ) ≤ ((1 : ℝ) / (Numerics.«pe» «u» «v»))) ∧ ((((1 : ℝ) / (Numerics.«pe» «u» «v»)) ≤ (18 : ℝ)) ∧ ((|(Numerics.«SS» «u» «v»)|) ≤ (1.001 : ℝ)))))))) ∧
  ((∀ «k» : ℕ, «k» < (131072 : ℕ) → ((|((Nat.cast (Numerics.«FT» «k») : ℝ) - (Numerics.«FR» «k»))|) ≤ (0.6 : ℝ))) ∧ (∀ «k» : ℕ, «k» < (131070 : ℕ) → ((((Numerics.«FR» «k») + (Numerics.«FR» («k» + (2 : ℕ)))) - ((2 : ℝ) * (Numerics.«FR» («k» + (1 : ℕ))))) ≤ (0.8 : ℝ)))) ∧
  True
section

end

-- Module Ker
section
namespace W
open Finset Numerics QM MeasureTheory Real
open scoped RealInnerProductSpace
set_option maxHeartbeats 200000
attribute [local irreducible] Finset.sum Finset.range
noncomputable section
def fc (r s : ℝ) : ℝ := (s*(boys 0 ((r/s)^2)+exp (-(r/s)^2))+2*boys 0 ((r/s)^2)*r^2/s)/√π
theorem Gs_r {s} (h : 0<s) (P C) : ∫ x, ‖x-C‖*Gs (1/s^2) P x=(√π*s)^3*fc ‖P-C‖ s := by
  have a := Gs_m2 (p:=1/s^2) (by positivity) P C C
  --> a : ∫ (x : Space), 1 / ‖x - C‖ * (‖x - C‖ ^ 2 * Gs (1 / s ^ 2) P x) = 2 * π / (1 / s ^ 2) * ((3 * boys 0 (1 / s ^ 2 * ‖P - C‖ ^ 2) - rexp (-(1 / s ^ 2 * ‖P - C‖ ^ 2))) / (2 * (1 / s ^ 2)) - 2 * boys 1 (1 / s ^ 2 * ‖P - C‖ ^ 2) * ∑ k, (P.ofLp k - C.ofLp k) * (P.ofLp k - C.ofLp k) + boys 0 (1 / s ^ 2 * ‖P - C‖ ^ 2) * ‖P - C‖ ^ 2)
  have b (x) : 1/‖x-C‖*(‖x-C‖^2*Gs (1/s^2) P x)=‖x-C‖*Gs (1/s^2) P x := by
    by_cases z : ‖x-C‖=0
    --> z : ‖x - C‖ = 0
    · simp [z]
    --> z : ¬‖x - C‖ = 0
    · field_simp
  have c : ∑ k, (P k-C k)*(P k-C k)=‖P-C‖^2 := by rw [n3]; /-> ⊢ … = (P - C).ofLp 0 ^ 2 + (P - C).ofLp 1 ^ 2 + (P - C).ofLp 2 ^ 2 -/ simp [Fin.sum_univ_three,sq]
  have d : 1/s^2*‖P-C‖^2=(‖P-C‖/s)^2 := by ring
  simp only [b,c,d] at a
  --> a : ∫ (x : Space), ‖x - C‖ * Gs (1 / s ^ 2) P x = 2 * π / (1 / s ^ 2) * ((3 * boys 0 ((‖P - C‖ / s) ^ 2) - rexp (-(‖P - C‖ / s) ^ 2)) / (2 * (1 / s ^ 2)) - 2 * boys 1 ((‖P - C‖ / s) ^ 2) * ‖P - C‖ ^ 2 + boys 0 ((‖P - C‖ / s) ^ 2) * ‖P - C‖ ^ 2)
  have e := boys_succ 0 ((‖P-C‖/s)^2)
  --> e : (2 * ↑0 + 1) * boys 0 ((‖P - C‖ / s) ^ 2) = 2 * (‖P - C‖ / s) ^ 2 * boys (0 + 1) ((‖P - C‖ / s) ^ 2) + rexp (-(‖P - C‖ / s) ^ 2)
  simp only [Nat.cast_zero,mul_zero,zero_add,one_mul] at e
  --> e : boys 0 ((‖P - C‖ / s) ^ 2) = 2 * (‖P - C‖ / s) ^ 2 * boys 1 ((‖P - C‖ / s) ^ 2) + rexp (-(‖P - C‖ / s) ^ 2)
  rw [a,fc,e,mul_pow,pow_succ √π 2,sq_sqrt pi_pos.le]; field_simp; ring
theorem int2 {F : Space → Space → ℝ} (h : Integrable fun y : Config 2 => F (y 0) (y 1)) : ∫ y : Config 2, F (y 0) (y 1)=∫ x, ∫ y, F x y := by
  have m := volume_preserving_finTwoArrow Space
  refine (m.integral_comp' fun z => F z.1 z.2).trans (integral_prod _ ?_)
  exact (m.integrable_comp_emb (MeasurableEquiv.measurableEmbedding _) (g:=fun z => F z.1 z.2)).1 h
theorem RI_eq (i k j l) : RI i k j l=SS i k*SS j l*fc ‖vec (pc i k)-vec (pc j l)‖ √(1/pe i k+1/pe j l) := by
  have p := pe0 i k; have q := pe0 j l
  --> p : 0 < pe i k;  q : 0 < pe j l
  have a := hermiteGauss_interaction (K:=fun x => ‖x‖) (l:=0) (m:=0) (P:=vec (pc i k)) (Q:=vec (pc j l)) p q (by fun_prop)
  --> a : ∫ (x : Space) (y : Space), hermiteGauss (pe i k) 0 (vec (pc i k) - x) * hermiteGauss (pe j l) 0 (vec (pc j l) - y) * ‖x - y‖ = (-1) ^ (0 0 + 0 1 + 0 2) * √(π / (pe i k + pe j l)) ^ 3 * ∫ (x : Space), ‖x - vec (pc j l)‖ * hermiteGauss (pe i k * pe j l / (pe i k + pe j l)) (0 + 0) (vec (pc i k) - x)
  have s : 0<1/pe i k+1/pe j l := by positivity
  have b : pe i k*pe j l/(pe i k+pe j l)=1/√(1/pe i k+1/pe j l)^2 := by rw [sq_sqrt s.le]; field_simp; /-> ⊢ pe j l + pe i k = pe i k + pe j l -/ ring
  simp only [add_zero,← Gs_h,Pi.zero_apply,pow_zero,one_mul] at a
  --> a : ∫ (x : Space) (y : Space), Gs (pe i k) (vec (pc i k)) x * Gs (pe j l) (vec (pc j l)) y * ‖x - y‖ = √(π / (pe i k + pe j l)) ^ 3 * ∫ (x : Space), ‖x - vec (pc j l)‖ * Gs … (vec (pc i k)) x
  rw [b,Gs_r (sqrt_pos.2 s)] at a
  --> a : … = √(π / (pe i k + pe j l)) ^ 3 * ((√π * √(1 / pe i k + 1 / pe j l)) ^ 3 * fc ‖vec (pc i k) - vec (pc j l)‖ √(1 / pe i k + 1 / pe j l))
  rw [RI,int2 (F:=fun x y => ‖x-y‖*(gg i x*gg j y*(gg k x*gg l y))) (by fun_prop)]
  --> ⊢ ∫ (x : Space) (y : Space), ‖x - y‖ * (gg i x * gg j y * (gg k x * gg l y)) = …
  have c (x y) : ‖x-y‖*(gg i x*gg j y*(gg k x*gg l y))=pk i k*pk j l*(Gs (pe i k) (vec (pc i k)) x*Gs (pe j l) (vec (pc j l)) y*‖x-y‖) := by
    rw [mul_mul_mul_comm,gg_mul,gg_mul]; /-> ⊢ ‖x - y‖ * (pk i k * Gs (pe i k) (vec (pc i k)) x * (pk j l * Gs (pe j l) (vec (pc j l)) y)) = … -/ ring
  simp only [c,SS_eq,gg_mul,integral_const_mul,a,Gs_int p,Gs_int q]
  --> ⊢ pk i k * pk j l * (√(π / (pe i k + pe j l)) ^ 3 * ((√π * √(1 / pe i k + 1 / pe j l)) ^ 3 * …)) = pk i k * √(π / pe i k) ^ 3 * (pk j l * √(π / pe j l) ^ 3) * fc ‖vec (pc i k) - vec (pc j l)‖ √(1 / pe i k + 1 / pe j l)
  have d : √(π/(pe i k+pe j l))*(√π*√(1/pe i k+1/pe j l))=√(π/pe i k)*√(π/pe j l) := by
    rw [← sqrt_mul pi_pos.le,← sqrt_mul (by positivity),← sqrt_mul (by positivity)]; congr 1; field_simp; ring
  rw [← mul_assoc (_^3),← mul_pow,d]; /-> ⊢ pk i k * pk j l * ((√(π / pe i k) * √(π / pe j l)) ^ 3 * …) = … -/ ring
theorem RI_sw (i k j l) : RI j l i k=RI i k j l := by rw [RI_eq,RI_eq,norm_sub_rev,add_comm,mul_comm (SS j l)]
namespace K
def ff (r s : ℝ) : ℝ := (∫ y : Space, ‖s•y-r•EuclideanSpace.single 0 1‖*Gs 1 0 y)/√π^3
theorem fi (r s : ℝ) : Integrable fun y : Space => ‖s•y-r•EuclideanSpace.single 0 1‖*Gs 1 0 y := by
  have := (Gs_trial (A:=0) one_pos).rapid
  --> this : Rapid (Gs 1 0)
  have b : Slow fun y : Space => ‖s•y-r•EuclideanSpace.single 0 1‖ := ⟨by fun_prop,|s|+|r|,1,fun y => by
    --> y : Space  ⊢ |‖s • y - r • EuclideanSpace.single 0 1‖| ≤ (|s| + |r|) * (1 + ‖y‖) ^ 1
    rw [abs_norm]; refine (norm_sub_le _ _).trans ?_; simp [norm_smul]; /-> ⊢ |s| * ‖y‖ + |r| ≤ (|s| + |r|) * (1 + ‖y‖) -/ nlinarith [abs_nonneg r,abs_nonneg s,norm_nonneg y]⟩
  apply Rapid.integrable; /-> ⊢ Rapid fun y => ‖s • y - r • EuclideanSpace.single 0 1‖ * Gs 1 0 y -/ apply Rapid.slow_mul <;> assumption
theorem f0 (r s) : 0 ≤ ff r s := by unfold ff Gs; /-> ⊢ 0 ≤ (∫ (y : Space), ‖s • y - r • EuclideanSpace.single 0 1‖ * rexp (-1 * ‖y - 0‖ ^ 2)) / √π ^ 3 -/ positivity
theorem fa (r s r' s') : ff (r+r') (s+s') ≤ ff r s+ff r' s' := by
  unfold ff; rw [← add_div,← integral_add (fi _ _) (fi _ _)]
  --> ⊢ (∫ (y : Space), ‖(s + s') • y - (r + r') • EuclideanSpace.single 0 1‖ * Gs 1 0 y) / √π ^ 3 ≤ (∫ (a : Space), ‖s • a - r • EuclideanSpace.single 0 1‖ * Gs 1 0 a + ‖s' • a - r' • EuclideanSpace.single 0 1‖ * Gs 1 0 a) / √π ^ 3
  refine div_le_div_of_nonneg_right (integral_mono (fi _ _) ((fi _ _).add (fi _ _)) fun y => ?_) (by positivity)
  --> y : Space
  --> ⊢ … ≤ ‖s • y - r • EuclideanSpace.single 0 1‖ * Gs 1 0 y + ‖s' • y - r' • EuclideanSpace.single 0 1‖ * Gs 1 0 y
  dsimp only; rw [← add_mul,add_smul,add_smul,add_sub_add_comm]
  --> ⊢ ‖… + (s' • y - r' • EuclideanSpace.single 0 1)‖ * Gs 1 0 y ≤ (‖s • y - r • EuclideanSpace.single 0 1‖ + …) * Gs 1 0 y
  exact mul_le_mul_of_nonneg_right (norm_add_le _ _) (exp_pos _).le
theorem fm (c r s) : ff (c*r) (c*s)=|c| *ff r s := by
  simp only [ff,mul_smul,← smul_sub,norm_smul,mul_assoc,integral_const_mul,mul_div_assoc,norm_eq_abs]
theorem fe {r s} (a : 0 ≤ r) (h : 0<s) : ff r s=fc r s := by
  have b := fm s (r/s) 1
  --> b : ff (s * (r / s)) (s * 1) = |s| * ff (r / s) 1
  have c := Gs_r one_pos 0 ((r/s)•EuclideanSpace.single 0 1)
  --> c : ∫ (x : Space), ‖x - (r / s) • EuclideanSpace.single 0 1‖ * Gs (1 / 1 ^ 2) 0 x = (√π * 1) ^ 3 * fc ‖0 - (r / s) • EuclideanSpace.single 0 1‖ 1
  rw [mul_div_cancel₀ _ h.ne',mul_one] at b
  --> b : ff r s = |s| * ff (r / s) 1
  norm_num [norm_smul,abs_of_nonneg a,abs_of_pos h] at c
  --> c : ∫ (x : Space), ‖x - (r / s) • EuclideanSpace.single 0 1‖ * Gs 1 0 x = √π ^ 3 * fc (r / s) 1
  rw [b,ff,abs_of_pos h]; simp only [one_smul]; rw [c]; simp only [fc,div_one]; /-> ⊢ s * (√π ^ 3 * ((1 * (boys 0 ((r / s) ^ 2) + rexp (-(r / s) ^ 2)) + 2 * boys 0 ((r / s) ^ 2) * (r / s) ^ 2) / √π) / √π ^ 3) = (s * (boys 0 ((r / s) ^ 2) + rexp (-(r / s) ^ 2)) + 2 * boys 0 ((r / s) ^ 2) * r ^ 2 / s) / √π -/ field_simp
theorem fb (r s) : ff r s ≤ |r|+1.2*|s| := by
  have a := fa (r*1) (r*0) (s*0) (s*1)
  --> a : ff (r * 1 + s * 0) (r * 0 + s * 1) ≤ ff (r * 1) (r * 0) + ff (s * 0) (s * 1)
  have b : ff 1 0=1 := by simp [ff,Gs_int one_pos]; /-> ⊢ ¬√π = 0 -/ positivity
  have c : ff 0 1 ≤ 1.2 := by
    have : 1.7 ≤ √π := le_sqrt_of_sq_le (by linarith [pi_gt_three])
    rw [fe le_rfl one_pos,fc,div_le_iff₀ (by positivity)]; simp [boys]; /-> ⊢ 1 + 1 ≤ 1.2 * √π -/ linarith
  rw [fm,fm,b] at a; simp at a; /-> a : ff r s ≤ |r| + |s| * ff 0 1 -/ nlinarith [abs_nonneg s]
theorem fl (r s r' s') : |ff r s-ff r' s'| ≤ |r-r'|+1.2*|s-s'| := by
  have h (r s r' s') : ff r s-ff r' s' ≤ |r-r'|+1.2*|s-s'| := by
    have := fa (r-r') (s-s') r' s'; simp at this; /-> this : ff r s ≤ ff (r - r') (s - s') + ff r' s' -/ linarith [fb (r-r') (s-s')]
  exact abs_sub_le_iff.2 ⟨h ..,by rw [abs_sub_comm r,abs_sub_comm s]; /-> ⊢ ff r' s' - ff r s ≤ |r' - r| + 1.2 * |s' - s| -/ apply h⟩
theorem fv {a b c r s r' s' x y : ℝ} (ha : 0 ≤ a) (hb : 0 ≤ b) (hc : 0 ≤ c) (h : c*x=a*r+b*r') (k : c*y=a*s+b*s') : c*ff x y ≤ a*ff r s+b*ff r' s' := by
  have := fa (a*r) (a*s) (b*r') (b*s')
  --> this : ff (a * r + b * r') (a * s + b * s') ≤ ff (a * r) (a * s) + ff (b * r') (b * s')
  rwa [← h,← k,fm,fm,fm,abs_of_nonneg ha,abs_of_nonneg hb,abs_of_nonneg hc] at this
theorem FR_eq {k} (h : k<131072) : FR k=16384*ff k (131072-k) := by
  have s : (0:ℝ)<131072-k := by rify at h; /-> h : ↑k < 131072 -/ linarith
  rw [fe k.cast_nonneg s,FR]; congr 1; split_ifs with z
  --> z : k = 0  ⊢ 262144 / √π = fc (↑k) (131072 - ↑k)
  · norm_num [z,fc,boys]
  --> z : ¬k = 0  ⊢ fr (↑k) (131072 - ↑k) = fc (↑k) (131072 - ↑k)
  have r : (k:ℝ)≠0 := by simpa
  generalize 131072-(k:ℝ)=t at *
  --> t : ℝ;  s : 0 < t  ⊢ fr (↑k) t = fc (↑k) t
  have a := softCoulomb_eq_boys 1 (k/t)
  --> a : softCoulomb 1 (↑k / t) = 2 * 1 / √π * boys 0 (1 ^ 2 * (↑k / t) ^ 2)
  rw [softCoulomb_eq_erf _ (by positivity),div_eq_iff (by positivity)] at a
  --> a : erf (1 * (↑k / t)) = 2 * 1 / √π * boys 0 (1 ^ 2 * (↑k / t) ^ 2) * (↑k / t)
  simp only [one_pow,one_mul] at a
  --> a : erf (↑k / t) = 2 * 1 / √π * boys 0 ((↑k / t) ^ 2) * (↑k / t)
  rw [fr,fc,a]; field_simp; /-> ⊢ (↑k ^ 2 * 2 + t ^ 2) * boys 0 (↑k ^ 2 / t ^ 2) + t ^ 2 * rexp (-(↑k ^ 2 / t ^ 2)) = t ^ 2 * (boys 0 (↑k ^ 2 / t ^ 2) + rexp (-(↑k ^ 2 / t ^ 2))) + ↑k ^ 2 * 2 * boys 0 (↑k ^ 2 / t ^ 2) -/ ring
theorem isq_ok (x) : |(isq x:ℝ)-√x| ≤ 1 := by
  have a : (isq2 x-1)*(isq2 x-1) ≤ x ∧ x ≤ (isq2 x+1)*(isq2 x+1) := by
    unfold isq2; extract_lets r; split_ifs with h; /-> r : ℕ;  h : (r - 1) * (r - 1) ≤ x ∧ x ≤ (r + 1) * (r + 1)  ⊢ (r - 1) * (r - 1) ≤ x ∧ x ≤ (r + 1) * (r + 1) -/ exact h
    --> r : ℕ;  h : ¬((r - 1) * (r - 1) ≤ x ∧ x ≤ (r + 1) * (r + 1))
    --> ⊢ ((∑ i ∈ range (x + 1), if i * i ≤ x ∧ x < (i + 1) * (i + 1) then i else 0) - 1) * ((∑ i ∈ range (x + 1), if i * i ≤ x ∧ x < (i + 1) * (i + 1) then i else 0) - 1) ≤ x ∧ x ≤ ((∑ i ∈ range (x + 1), if i * i ≤ x ∧ x < (i + 1) * (i + 1) then i else 0) + 1) * ((∑ i ∈ range (x + 1), if i * i ≤ x ∧ x < (i + 1) * (i + 1) then i else 0) + 1)
    simp only [← Nat.eq_sqrt,sum_ite_eq',mem_range,Nat.lt_succ_of_le x.sqrt_le_self,if_true]
    --> ⊢ (x.sqrt - 1) * (x.sqrt - 1) ≤ x ∧ x ≤ (x.sqrt + 1) * (x.sqrt + 1)
    exact ⟨(Nat.mul_self_le_mul_self (Nat.sub_le _ _)).trans x.sqrt_le,x.lt_succ_sqrt.le⟩
  have b : (isq x-1)*(isq x-1) ≤ x ∧ x ≤ (isq x+1)*(isq x+1) := by
    unfold isq; extract_lets; split_ifs with h; /-> h : (r✝ - 1) * (r✝ - 1) ≤ x ∧ x ≤ (r✝ + 1) * (r✝ + 1)  ⊢ (r✝ - 1) * (r✝ - 1) ≤ x ∧ x ≤ (r✝ + 1) * (r✝ + 1) -/ exacts [h,a]
  generalize isq x=r at b
  --> r : ℕ;  b : (r - 1) * (r - 1) ≤ x ∧ x ≤ (r + 1) * (r + 1)  ⊢ |↑r - √↑x| ≤ 1
  have c : ((r-1:ℕ):ℝ) ≤ √x := le_sqrt_of_sq_le (by rw [sq]; /-> ⊢ ↑(r - 1) * ↑(r - 1) ≤ ↑x -/ exact_mod_cast b.1)
  have d : √x ≤ r+1 := sqrt_le_iff.2 ⟨by positivity,by rw [sq]; /-> ⊢ ↑x ≤ (↑r + 1) * (↑r + 1) -/ exact_mod_cast b.2⟩
  have e : (r:ℝ) ≤ (r-1:ℕ)+1 := by norm_cast; /-> ⊢ r ≤ r - 1 + 1 -/ omega
  rw [abs_le]; /-> ⊢ -1 ≤ ↑r - √↑x ∧ ↑r - √↑x ≤ 1 -/ constructor <;> linarith
theorem dv1 (a b : ℕ) : ((a/b:ℕ):ℝ) ≤ a/b ∧ (a/b:ℝ) ≤ (a/b:ℕ)+1 :=
  ⟨Nat.cast_div_le,by rw [← Nat.floor_div_eq_div (K:=ℝ)]; exact (Nat.lt_floor_add_one _).le⟩
theorem itp_ok (H : N3.Facts) {r g : ℕ} (h : 2*r<131070*g) (k : (r+g:ℝ) ≤ 5906000000) : |itp r (r+g)-ff r g/2| ≤ 2 := by
  unfold itp; extract_lets m e
  --> m e : ℕ  ⊢ |↑(((r + g - e) * FT m + e * FT (m + 1)) / 4294967296) - ff ↑r ↑g / 2| ≤ 2
  have m1 : m<131070 := Nat.div_lt_of_lt_mul (by omega)
  have e1 : e+(r+g)*m=r*131072 := Nat.sub_add_cancel (Nat.mul_div_le _ _)
  have e2 : e ≤ r+g := by have := Nat.mod_lt (r*131072) (y:=r+g) (by omega); rw [Nat.mod_def] at this; /-> this : r * 131072 - (r + g) * (r * 131072 / (r + g)) < r + g -/ exact this.le
  clear_value e m
  obtain ⟨a,b⟩ := dv1 ((r+g-e)*FT m+e*FT (m+1)) 4294967296
  --> a : ↑(((r + g - e) * FT m + e * FT (m + 1)) / 4294967296) ≤ ↑((r + g - e) * FT m + e * FT (m + 1)) / ↑4294967296
  --> b : ↑((r + g - e) * FT m + e * FT (m + 1)) / ↑4294967296 ≤ ↑(((r + g - e) * FT m + e * FT (m + 1)) / 4294967296) + 1
  generalize ((r+g-e)*FT m+e*FT (m+1))/4294967296=q at *
  --> q : ℕ;  a : ↑q ≤ ↑((r + g - e) * FT m + e * FT (m + 1)) / ↑4294967296
  --> b : ↑((r + g - e) * FT m + e * FT (m + 1)) / ↑4294967296 ≤ ↑q + 1  ⊢ |↑q - ff ↑r ↑g / 2| ≤ 2
  push_cast [Nat.cast_sub e2] at a b
  --> a : ↑q ≤ ((↑r + ↑g - ↑e) * ↑(FT m) + ↑e * ↑(FT (m + 1))) / 4294967296
  --> b : ((↑r + ↑g - ↑e) * ↑(FT m) + ↑e * ↑(FT (m + 1))) / 4294967296 ≤ ↑q + 1
  rify at e1 e2
  --> e1 : ↑e + (↑r + ↑g) * ↑m = ↑r * 131072;  e2 : ↑e ≤ ↑r + ↑g
  have e0 : (0:ℝ) ≤ e := e.cast_nonneg
  have e3 := sub_nonneg.2 e2
  --> e3 : 0 ≤ ↑r + ↑g - ↑e
  obtain ⟨c,c'⟩ := abs_le.1 (H.2.1.1 m (by omega))
  --> c : -0.6 ≤ ↑(FT m) - FR m;  c' : ↑(FT m) - FR m ≤ 0.6
  obtain ⟨d,d'⟩ := abs_le.1 (H.2.1.1 (m+1) (by omega))
  --> d : -0.6 ≤ ↑(FT (m + 1)) - FR (m + 1);  d' : ↑(FT (m + 1)) - FR (m + 1) ≤ 0.6
  have f := H.2.1.2 m m1
  --> f : FR m + FR (m + 2) - 2 * FR (m + 1) ≤ 0.8
  simp (disch := omega) only [FR_eq] at c c' d d' f
  --> c : -0.6 ≤ ↑(FT m) - 16384 * ff (↑m) (131072 - ↑m)
  --> c' : ↑(FT m) - 16384 * ff (↑m) (131072 - ↑m) ≤ 0.6
  --> d : -0.6 ≤ ↑(FT (m + 1)) - 16384 * ff (↑(m + 1)) (131072 - ↑(m + 1))
  --> d' : ↑(FT (m + 1)) - 16384 * ff (↑(m + 1)) (131072 - ↑(m + 1)) ≤ 0.6
  --> f : 16384 * ff (↑m) (131072 - ↑m) + 16384 * ff (↑(m + 2)) (131072 - ↑(m + 2)) - 2 * (16384 * ff (↑(m + 1)) (131072 - ↑(m + 1))) ≤ 0.8
  push_cast at d d' f
  --> d : -0.6 ≤ ↑(FT (m + 1)) - 16384 * ff (↑m + 1) (131072 - (↑m + 1))
  --> d' : ↑(FT (m + 1)) - 16384 * ff (↑m + 1) (131072 - (↑m + 1)) ≤ 0.6
  --> f : 16384 * ff (↑m) (131072 - ↑m) + 16384 * ff (↑m + 2) (131072 - (↑m + 2)) - 2 * (16384 * ff (↑m + 1) (131072 - (↑m + 1))) ≤ 0.8
  have u := @fv (r+g-e) e 131072 m (131072-m) (m+1) (131072-(m+1)) r g e3 e0 (by norm_num) (by linarith) (by linarith)
  --> u : 131072 * ff ↑r ↑g ≤ (↑r + ↑g - ↑e) * ff (↑m) (131072 - ↑m) + ↑e * ff (↑m + 1) (131072 - (↑m + 1))
  have v := @fv (r+g-e) 131072 (2*(r+g)-e) (m+2) (131072-(m+2)) r g (m+1) (131072-(m+1)) e3 (by norm_num) (by linarith) (by linarith) (by linarith)
  --> v : (2 * (↑r + ↑g) - ↑e) * ff (↑m + 1) (131072 - (↑m + 1)) ≤ (↑r + ↑g - ↑e) * ff (↑m + 2) (131072 - (↑m + 2)) + 131072 * ff ↑r ↑g
  rw [abs_le]; constructor
  --> ⊢ -2 ≤ ↑q - ff ↑r ↑g / 2
  · linarith [mul_le_mul_of_nonneg_left c e3,mul_le_mul_of_nonneg_left d e0]
  --> ⊢ ↑q - ff ↑r ↑g / 2 ≤ 2
  · linarith [mul_le_mul_of_nonneg_left c' e3,mul_le_mul_of_nonneg_left d' e0,mul_le_mul_of_nonneg_left f e3]
theorem sd_eq (a b) : (sd a b:ℝ)=(a-b)^2 := by
  unfold sd; rcases le_total a b with h|h <;> simp [h] <;> ring
theorem me {a b x y e f A B : ℝ} (h : |a-x| ≤ e) (k : |b-y| ≤ f) (u : |x| ≤ A) (v : |y| ≤ B) : |a*b-x*y| ≤ e*f+e*B+A*f := by
  rw [show a*b-x*y=(a-x)*(b-y)+(a-x)*y+x*(b-y) by ring]
  have := (abs_nonneg _).trans h; have := (abs_nonneg _).trans u
  refine (abs_add_three ..).trans ?_; simp only [abs_mul]; gcongr
theorem sqd {a b : ℝ} (h : 0 ≤ a) (k : 0 ≤ b) (d : |a^2-b^2| ≤ 1.2) : |a-b| ≤ 1.1 := by
  rw [abs_le] at *; /-> d : -1.2 ≤ a ^ 2 - b ^ 2 ∧ a ^ 2 - b ^ 2 ≤ 1.2  ⊢ -1.1 ≤ a - b ∧ a - b ≤ 1.1 -/ constructor <;> nlinarith
end K
open K in
theorem ker_ok (H : N3.Facts) {i k j l} (hi : i<818) (hk : k<818) (hj : j<818) (hl : l<818) : |ker i k j l/4294967296-RI i k j l| ≤ 7e-8 := by
  obtain ⟨a,a1,a2,a3,a4⟩ := H.1 i hi k hk
  --> a : ∀ k_1 < 5, |↑(PT i k k_1) - PR i k k_1| ≤ 0.6;  a1 : ∑ k_1 ∈ range 3, pc i k k_1 ^ 2 ≤ 64
  --> a2 : 1e-3 ≤ 1 / pe i k;  a3 : 1 / pe i k ≤ 18;  a4 : |SS i k| ≤ 1.001
  obtain ⟨b,b1,b2,b3,b4⟩ := H.1 j hj l hl
  --> b : ∀ k < 5, |↑(PT j l k) - PR j l k| ≤ 0.6;  b1 : ∑ k ∈ range 3, pc j l k ^ 2 ≤ 64
  --> b2 : 1e-3 ≤ 1 / pe j l;  b3 : 1 / pe j l ≤ 18;  b4 : |SS j l| ≤ 1.001
  have n (f : ℕ → ℝ) (h : Σ[k<3] f k^2 ≤ 64) : ‖vec f‖ ≤ 8 := le_of_sq_le_sq (by rw [s3] at h; simp [n3]; linarith) (by norm_num)
  have R1 : ‖vec (pc i k)-vec (pc j l)‖ ≤ 16 := (norm_sub_le _ _).trans (by linarith [n _ a1,n _ b1])
  have R0 := norm_nonneg (vec (pc i k)-vec (pc j l))
  --> R0 : 0 ≤ ‖vec (pc i k) - vec (pc j l)‖
  have s0 : 0.04 ≤ √(1/pe i k+1/pe j l) := le_sqrt_of_sq_le (by linarith)
  have s1 : √(1/pe i k+1/pe j l) ≤ 6 := sqrt_le_iff.2 ⟨by norm_num,by linarith⟩
  have g1 := isq_ok (PT i k 3+PT j l 3)
  --> g1 : |↑(isq (PT i k 3 + PT j l 3)) - √↑(PT i k 3 + PT j l 3)| ≤ 1
  have g2 : |√(PT i k 3+PT j l 3:ℕ)-268435456*√(1/pe i k+1/pe j l)| ≤ 1.1 := by
    refine sqd (sqrt_nonneg _) (by positivity) ?_
    --> ⊢ |√↑(PT i k 3 + PT j l 3) ^ 2 - (268435456 * √(1 / pe i k + 1 / pe j l)) ^ 2| ≤ 1.2
    rw [mul_pow,sq_sqrt (by positivity),sq_sqrt (by linarith)]
    --> ⊢ |↑(PT i k 3 + PT j l 3) - 268435456 ^ 2 * (1 / pe i k + 1 / pe j l)| ≤ 1.2
    have u := abs_le.1 (a 3 (by omega)); have v := abs_le.1 (b 3 (by omega))
    --> u : -0.6 ≤ ↑(PT i k 3) - PR i k 3 ∧ ↑(PT i k 3) - PR i k 3 ≤ 0.6
    --> v : -0.6 ≤ ↑(PT j l 3) - PR j l 3 ∧ ↑(PT j l 3) - PR j l 3 ≤ 0.6
    simp only [PR,lt_irrefl,if_true,if_false,div_eq_mul_inv] at u v ⊢
    --> u : -0.6 ≤ ↑(PT i k 3) - 72057594037927936 * (pe i k)⁻¹ ∧ ↑(PT i k 3) - 72057594037927936 * (pe i k)⁻¹ ≤ 0.6
    --> v : -0.6 ≤ ↑(PT j l 3) - 72057594037927936 * (pe j l)⁻¹ ∧ ↑(PT j l 3) - 72057594037927936 * (pe j l)⁻¹ ≤ 0.6
    --> ⊢ |↑(PT i k 3 + PT j l 3) - 268435456 ^ 2 * (1 * (pe i k)⁻¹ + 1 * (pe j l)⁻¹)| ≤ 1.2
    push_cast; rw [abs_le]; /-> ⊢ -1.2 ≤ ↑(PT i k 3) + ↑(PT j l 3) - … ∧ ↑(PT i k 3) + ↑(PT j l 3) - 268435456 ^ 2 * (1 * (pe i k)⁻¹ + 1 * (pe j l)⁻¹) ≤ 1.2 -/ constructor <;> linarith
  have r1 := isq_ok (sd (PT i k 0) (PT j l 0)+sd (PT i k 1) (PT j l 1)+sd (PT i k 2) (PT j l 2))
  --> r1 : |↑(isq (sd (PT i k 0) (PT j l 0) + sd (PT i k 1) (PT j l 1) + sd (PT i k 2) (PT j l 2))) - √↑(sd (PT i k 0) (PT j l 0) + sd (PT i k 1) (PT j l 1) + sd (PT i k 2) (PT j l 2))| ≤ 1
  have r2 : |√(sd (PT i k 0) (PT j l 0)+sd (PT i k 1) (PT j l 1)+sd (PT i k 2) (PT j l 2):ℕ)-268435456*‖vec (pc i k)-vec (pc j l)‖| ≤ 2.1 := by
    have u := abs_norm_sub_norm_le (vec fun t => PT i k t-PT j l t) ((268435456:ℝ)•(vec (pc i k)-vec (pc j l)))
    --> u : |‖vec fun t => ↑(PT i k t) - ↑(PT j l t)‖ - ‖268435456 • (vec (pc i k) - vec (pc j l))‖| ≤ ‖(vec fun t => ↑(PT i k t) - ↑(PT j l t)) - 268435456 • (vec (pc i k) - vec (pc j l))‖
    rw [norm_smul,← sqrt_sq (norm_nonneg (vec _)),n3] at u
    --> u : |√(….ofLp 0 ^ 2 + (vec fun t => ↑(PT i k t) - ↑(PT j l t)).ofLp 1 ^ 2 + (vec fun t => ↑(PT i k t) - ↑(PT j l t)).ofLp 2 ^ 2) - ‖268435456‖ * ‖vec (pc i k) - vec (pc j l)‖| ≤ ‖(vec fun t => ↑(PT i k t) - ↑(PT j l t)) - …‖
    refine le_trans (by simp [sd_eq]) (u.trans (le_of_sq_le_sq ?_ (by norm_num)))
    --> ⊢ ‖(vec fun t => ↑(PT i k t) - ↑(PT j l t)) - 268435456 • (vec (pc i k) - vec (pc j l))‖ ^ 2 ≤ 2.1 ^ 2
    have w (t) (h : t<3) : (PT i k t-PT j l t-268435456*(pc i k t-pc j l t))^2 ≤ 1.2^2 := by
      have u := abs_le.1 (a t (by omega)); have v := abs_le.1 (b t (by omega))
      --> u : -0.6 ≤ ↑(PT i k t) - PR i k t ∧ ↑(PT i k t) - PR i k t ≤ 0.6
      --> v : -0.6 ≤ ↑(PT j l t) - PR j l t ∧ ↑(PT j l t) - PR j l t ≤ 0.6
      simp only [PR,h,if_true] at u v
      --> u : -0.6 ≤ ↑(PT i k t) - (pc i k t + 8) * 268435456 ∧ ↑(PT i k t) - (pc i k t + 8) * 268435456 ≤ 0.6
      --> v : -0.6 ≤ ↑(PT j l t) - (pc j l t + 8) * 268435456 ∧ ↑(PT j l t) - (pc j l t + 8) * 268435456 ≤ 0.6
      apply sq_le_sq' <;> linarith
    rw [n3]; simp; /-> ⊢ (↑(PT i k 0) - ↑(PT j l 0) - 268435456 * (pc i k 0 - pc j l 0)) ^ 2 + (↑(PT i k 1) - ↑(PT j l 1) - 268435456 * (pc i k 1 - pc j l 1)) ^ 2 + (↑(PT i k 2) - ↑(PT j l 2) - 268435456 * (pc i k 2 - pc j l 2)) ^ 2 ≤ 2.1 ^ 2 -/ linarith [w 0 (by omega),w 1 (by omega),w 2 (by omega)]
  have w := me (a 4 (by omega)) (b 4 (by omega)) (A:=1.001*2147483648) (B:=1.001*2147483648) (by simpa [PR] using a4) (by simpa [PR] using b4)
  --> w : |↑(PT i k 4) * ↑(PT j l 4) - PR i k 4 * PR j l 4| ≤ 0.6 * 0.6 + 0.6 * (1.001 * 2147483648) + 1.001 * 2147483648 * 0.6
  rw [RI_eq,← fe R0 (by linarith)]; simp only [ker]
  --> ⊢ |↑(PT i k 4 * PT j l 4 / 1073741824 * itp (isq (sd (PT i k 0) (PT j l 0) + sd (PT i k 1) (PT j l 1) + sd (PT i k 2) (PT j l 2))) (isq (sd (PT i k 0) (PT j l 0) + sd (PT i k 1) (PT j l 1) + sd (PT i k 2) (PT j l 2)) + isq (PT i k 3 + PT j l 3)) / 134217728) / 4294967296 - SS i k * SS j l * ff ‖vec (pc i k) - vec (pc j l)‖ √(1 / pe i k + 1 / pe j l)| ≤ 7e-8
  generalize isq (PT i k 3+_)=g at *; generalize isq (_+_+_)=r at *
  --> g : ℕ;  g1 : |↑g - √↑(PT i k 3 + PT j l 3)| ≤ 1;  r : ℕ
  --> r1 : |↑r - √↑(sd (PT i k 0) (PT j l 0) + sd (PT i k 1) (PT j l 1) + sd (PT i k 2) (PT j l 2))| ≤ 1
  --> ⊢ |↑(PT i k 4 * PT j l 4 / 1073741824 * itp r (r + g) / 134217728) / 4294967296 - …| ≤ 7e-8
  generalize ‖vec (pc i k)-vec (pc j l)‖=R at *; generalize √(1/pe i k+1/pe j l)=s at *
  --> R : ℝ;  R1 : R ≤ 16;  R0 : 0 ≤ R
  --> r2 : |√↑(sd (PT i k 0) (PT j l 0) + sd (PT i k 1) (PT j l 1) + sd (PT i k 2) (PT j l 2)) - 268435456 * R| ≤ 2.1
  --> s : ℝ;  s0 : 4e-2 ≤ s;  s1 : s ≤ 6;  g2 : |√↑(PT i k 3 + PT j l 3) - 268435456 * s| ≤ 1.1
  --> ⊢ |… - SS i k * SS j l * ff R s| ≤ 7e-8
  have r3 := (abs_sub_le _ _ _).trans (add_le_add r1 r2)
  --> r3 : |↑r - 268435456 * R| ≤ 1 + 2.1
  have g3 := (abs_sub_le _ _ _).trans (add_le_add g1 g2)
  --> g3 : |↑g - 268435456 * s| ≤ 1 + 1.1
  clear a b r1 r2 g1 g2 a1 a2 a3 b1 b2 b3 n
  have r4 := abs_le.1 r3; have g4 := abs_le.1 g3
  --> r4 : -(1 + 2.1) ≤ ↑r - 268435456 * R ∧ ↑r - 268435456 * R ≤ 1 + 2.1
  --> g4 : -(1 + 1.1) ≤ ↑g - 268435456 * s ∧ ↑g - 268435456 * s ≤ 1 + 1.1
  have t := abs_le.1 (itp_ok H (r:=r) (g:=g) (by rify; linarith) (by linarith))
  --> t : -2 ≤ ↑(itp r (r + g)) - ff ↑r ↑g / 2 ∧ ↑(itp r (r + g)) - ff ↑r ↑g / 2 ≤ 2
  have u := abs_le.1 (fl r g (268435456*R) (268435456*s))
  --> u : -(|↑r - 268435456 * R| + 1.2 * |↑g - 268435456 * s|) ≤ ff ↑r ↑g - ff (268435456 * R) (268435456 * s) ∧ ff ↑r ↑g - ff (268435456 * R) (268435456 * s) ≤ |↑r - 268435456 * R| + 1.2 * |↑g - 268435456 * s|
  rw [fm,Nat.abs_ofNat] at u
  --> u : … ≤ ff ↑r ↑g - 268435456 * ff R s ∧ ff ↑r ↑g - 268435456 * ff R s ≤ …
  have v := fb R s
  --> v : ff R s ≤ |R| + 1.2 * |s|
  rw [abs_of_nonneg R0,abs_of_nonneg (by linarith)] at v
  --> v : ff R s ≤ R + 1.2 * s
  have d1 := dv1 (PT i k 4*PT j l 4) 1073741824
  --> d1 : ↑(PT i k 4 * PT j l 4 / 1073741824) ≤ ↑(PT i k 4 * PT j l 4) / ↑1073741824 ∧ ↑(PT i k 4 * PT j l 4) / ↑1073741824 ≤ ↑(PT i k 4 * PT j l 4 / 1073741824) + 1
  generalize PT i k 4*PT j l 4/1073741824=W at *
  --> W : ℕ;  d1 : ↑W ≤ ↑(PT i k 4 * PT j l 4) / ↑1073741824 ∧ ↑(PT i k 4 * PT j l 4) / ↑1073741824 ≤ ↑W + 1
  --> ⊢ |↑(W * itp r (r + g) / 134217728) / 4294967296 - SS i k * SS j l * ff R s| ≤ 7e-8
  have d2 := dv1 (W*itp r (r+g)) 134217728
  --> d2 : ↑(W * itp r (r + g) / 134217728) ≤ ↑(W * itp r (r + g)) / ↑134217728 ∧ ↑(W * itp r (r + g)) / ↑134217728 ≤ ↑(W * itp r (r + g) / 134217728) + 1
  generalize W*itp r (r+g)/134217728=Z at *
  --> Z : ℕ;  d2 : ↑Z ≤ ↑(W * itp r (r + g)) / ↑134217728 ∧ ↑(W * itp r (r + g)) / ↑134217728 ≤ ↑Z + 1
  --> ⊢ |↑Z / 4294967296 - SS i k * SS j l * ff R s| ≤ 7e-8
  push_cast at d1 d2
  --> d1 : ↑W ≤ ↑(PT i k 4) * ↑(PT j l 4) / 1073741824 ∧ ↑(PT i k 4) * ↑(PT j l 4) / 1073741824 ≤ ↑W + 1
  --> d2 : ↑Z ≤ ↑W * ↑(itp r (r + g)) / 134217728 ∧ ↑W * ↑(itp r (r + g)) / 134217728 ≤ ↑Z + 1
  rw [abs_le] at w; norm_num [PR] at w
  --> w : SS i k * 2147483648 * (SS j l * 2147483648) ≤ ↑(PT i k 4) * ↑(PT j l 4) + 1612223348961 / 625 ∧ ↑(PT i k 4) * ↑(PT j l 4) ≤ 1612223348961 / 625 + SS i k * 2147483648 * (SS j l * 2147483648)
  have x := abs_le.1 (@me W (itp r (r+g)) (4294967296*(SS i k*SS j l)) (134217728*ff R s) 3.5 5 (4294967296*(1.001*1.001)) (134217728*23.2) (by rw [abs_le]; constructor <;> linarith) (by rw [abs_le]; constructor <;> linarith) (by simp only [abs_mul,Nat.abs_ofNat]; gcongr) (by rw [abs_le]; /-> ⊢ -(134217728 * 23.2) ≤ 134217728 * ff R s ∧ 134217728 * ff R s ≤ 134217728 * 23.2 -/ constructor <;> linarith [f0 R s]))
  --> x : -(3.5 * 5 + 3.5 * (134217728 * 23.2) + 4294967296 * (1.001 * 1.001) * 5) ≤ ↑W * ↑(itp r (r + g)) - 4294967296 * (SS i k * SS j l) * (134217728 * ff R s) ∧ ↑W * ↑(itp r (r + g)) - 4294967296 * (SS i k * SS j l) * (134217728 * ff R s) ≤ 3.5 * 5 + 3.5 * (134217728 * 23.2) + 4294967296 * (1.001 * 1.001) * 5
  rw [abs_le]; /-> ⊢ -7e-8 ≤ ↑Z / 4294967296 - SS i k * SS j l * ff R s ∧ ↑Z / 4294967296 - SS i k * SS j l * ff R s ≤ 7e-8 -/ constructor <;> linarith
end
end W
end

-- Module N4
def N4.Facts : Prop :=
  (((0.00000014 : ℝ) * (∑ «b» ∈ Finset.range (2915 : ℕ), (((Numerics.«n1» «b») ^ (2 : ℕ)) / (Numerics.«rg» «b»)))) ≤ (1 : ℝ)) ∧
  (∀ «s» : ℕ, «s» < (2 : ℕ) → (Numerics.psd (1125 : ℕ) fun «i» «j» : ℕ => (((Numerics.«BB» «i» «j») + (Numerics.«PJ» «s» «i» «j»)) - (if («j» < «i») then ((2 : ℝ) * (Numerics.«RB» «s» «i» «j»)) else (if («j» = «i») then (Numerics.«RB» «s» «i» «j») else (0 : ℝ)))))) ∧
  (∀ «b» : ℕ, «b» < (25 : ℕ) → (∀ «r» : ℕ, «r» < (Numerics.«nrow» «b») → (((Numerics.«rJ» «b» «r») < (508 : ℕ)) ∧ (∀ «e» : ℕ, «e» < (Numerics.«rn» (Numerics.«rid» «b» «r»)) → ((Numerics.«eI» ((Numerics.«ro» (Numerics.«rid» «b» «r»)) + «e»)) < (508 : ℕ)))))) ∧
  True
section

end

-- Module Q2
section
namespace W
open Finset Numerics QM
noncomputable def Q2 (G : ℕ → ℕ → ℕ → ℕ → ℝ) : ℝ := 2*(Σ[i<5] Σ[j<5] tr 823 (xi (5*i+j)) (G i j))+Σ[l<5] tr 823 (UU l) fun p q => G l p l q
noncomputable def nh (l k p : ℕ) : ℝ := if nl k=l ∧ 5 ≤ p then NH p k else 0
theorem UU_eq (l : ℕ) : UU l = fun p q => Σ[k<1100] nh l k p*nh l k q := by
  ext p q; unfold UU UUt
  --> p q : ℕ  ⊢ (if q ≤ p then if q ≤ p then UUf l p q else 0 else if p ≤ q then UUf l q p else 0) = …
  refine sym_eq (B:=fun p q => Σ[k<1100] nh l k p*nh l k q) (fun p q _ => ?_) (fun _ _ => by simp only [mul_comm]) p q
  --> x✝ : q ≤ p  ⊢ UUf l p q = ∑ k ∈ range 1100, nh l k p * nh l k q
  unfold UUf nh; split_ifs with h
  --> h : 5 ≤ p ∧ 5 ≤ q
  --> ⊢ (∑ k ∈ range 1100, if nl k = l then NH p k * NH q k else 0) = ∑ k ∈ range 1100, (if nl k = l ∧ 5 ≤ p then NH p k else 0) * if nl k = l ∧ 5 ≤ q then NH q k else 0
  · sc k hk; /-> k : ℕ;  hk : k < 1100  ⊢ (if nl k = l then NH p k * NH q k else 0) = … -/ grind
  --> h : ¬(5 ≤ p ∧ 5 ≤ q)
  --> ⊢ 0 = ∑ k ∈ range 1100, (if nl k = l ∧ 5 ≤ p then NH p k else 0) * if nl k = l ∧ 5 ≤ q then NH q k else 0
  · symm; refine sum_eq_zero fun k _ => ?_; /-> k : ℕ;  x✝ : k ∈ range 1100  ⊢ ((if nl k = l ∧ 5 ≤ p then NH p k else 0) * if nl k = l ∧ 5 ≤ q then NH q k else 0) = 0 -/ grind
end W
end

-- Module Two
section
namespace W
open Finset Numerics QM MeasureTheory Real
open scoped RealInnerProductSpace
set_option maxHeartbeats 200000
attribute [local irreducible] Finset.sum Finset.range
local macro "sci" : tactic => `(tactic| repeat (with_reducible_and_instances refine Finset.sum_congr rfl fun _ _ => ?_))
noncomputable section
namespace Tw
variable {M : Type} [AddCommGroup M] [Module ℝ M]
def bt (F : ℕ → ℕ → M) (b : ℕ) : M := Σ[r<nrow b] Σ[e<rn (rid b r)] ex (ro (rid b r)+e)•F (eI (ro (rid b r)+e)) (rJ b r)
def eo (G : ℕ → M) (l u : ℕ) : M := Σ[a<5] OO l a•G (ei a u)
def ze (G : ℕ → M) (i : ℕ) : M := if i<25 then (Σ[b<25] xk i b•G b)+Σ[l<5] Σ[u<578] xy i l u•eo G l u else Σ[u<578] NN (i-25) u•eo G (nl (i-25)) u
def ZZ (i b : ℕ) : ℝ := ze (fun c => if c=b then 1 else 0) i
theorem ze_eq (G : ℕ → M) (i) : ze G i=Σ[b<2915] ZZ i b•G b := by
  have h (c) (h : c<2915) : Σ[b<2915] (if c=b then 1 else 0:ℝ)•G b=G c := by simp [h]
  have k (a u) := h (ei a u) (by unfold ei; /-> a u : ℕ  ⊢ min (25 + 578 * a + u) 2914 < 2915 -/ omega)
  --> k : ∀ (a u : ℕ), ∑ b ∈ range 2915, (if ei a u = b then 1 else 0) • G b = G (ei a u)
  unfold ZZ ze eo; split_ifs <;> simp only [add_smul,sum_smul,smul_assoc,sum_add_distrib,← out 2915,← smul_sum,k]
  --> h✝ : i < 25
  --> ⊢ ∑ b ∈ range 25, xk i b • G b + ∑ l ∈ range 5, ∑ u ∈ range 578, xy i l u • ∑ a ∈ range 5, OO l a • G (ei a u) = ∑ x ∈ range 25, xk i x • ∑ x_1 ∈ range 2915, (if x = x_1 then 1 else 0) • G x_1 + ∑ x ∈ range 5, ∑ x_1 ∈ range 578, xy i x x_1 • ∑ x_2 ∈ range 5, OO x x_2 • G (ei x_2 x_1)
  congr 1; sc b hb; /-> b : ℕ;  hb : b < 25  ⊢ xk i b • G b = xk i b • ∑ x ∈ range 2915, (if b = x then 1 else 0) • G x -/ rw [h b (by omega)]
theorem R0s (s b c) : R0 s b c=R0 s c b := by
  have this (x) : RK x b c=RK x c b := sym_comm (RKt x) b c
  simp only [R0,this]; /-> ⊢ ((if s = 0 then RK 0 c b + RK 1 c b else RK 0 c b - RK 1 c b) + if b = c then rg b else 0) = (if s = 0 then RK 0 c b + RK 1 c b else RK 0 c b - RK 1 c b) + if c = b then rg c else 0 -/ grind
def MM (s i j : ℕ) : ℝ := ze (fun c => ze (R0 s c) i) j
theorem MMs (s i j) : MM s i j=MM s j i := by
  simp only [MM,ze_eq,smul_eq_mul,mul_sum]; rw [sum_comm]; sci; rw [R0s]; /-> x✝² : x✝³ ∈ range 2915;  x✝ : x✝¹ ∈ range 2915  ⊢ ZZ j x✝¹ * (ZZ i x✝³ * R0 s x✝³ x✝¹) = ZZ i x✝³ * (ZZ j x✝¹ * R0 s x✝³ x✝¹) -/ ring
theorem RB_eq (s) {i j} (h : j ≤ i) : RB s i j=MM s i j := by
  have a (l b u) : RO s l b u=eo (R0 s b) l u := by sc a h; rw [R0s]; /-> a : ℕ;  h : a < 5  ⊢ OO l a * R0 s b (ei a u) = OO l a • R0 s b (ei a u) -/ rfl
  have b (l m v u) : RE s l m v u=eo (fun c => eo (R0 s c) m v) l u := by
    simp only [RE,RO,eo,smul_eq_mul,mul_sum]; rw [sum_comm]; sci; /-> x✝² : x✝³ ∈ range 5;  x✝ : x✝¹ ∈ range 5  ⊢ OO m x✝¹ * (OO l x✝³ * R0 s (ei x✝³ u) (ei x✝¹ v)) = OO l x✝³ * (OO m x✝¹ * R0 s (ei x✝³ u) (ei x✝¹ v)) -/ ring
  have c (z m v) : ze (fun b => eo (R0 s b) m v) z=eo (fun c => ze (R0 s c) z) m v := by
    simp only [eo,ze_eq,smul_eq_mul,mul_sum]; rw [sum_comm]; sci; rw [R0s]; /-> x✝² : x✝³ ∈ range 5;  x✝ : x✝¹ ∈ range 2915  ⊢ ZZ z x✝¹ * (OO m x✝³ * R0 s (ei x✝³ v) x✝¹) = OO m x✝³ * (ZZ z x✝¹ * R0 s (ei x✝³ v) x✝¹) -/ ring
  have d {z} (h : z<25) (m v) : ZE s z m v=eo (fun c => ze (R0 s c) z) m v := by rw [← c,ze,if_pos h]; /-> ⊢ ZE s z m v = ∑ b ∈ range 25, xk z b • eo (R0 s b) m v + ∑ l ∈ range 5, ∑ u ∈ range 578, xy z l u • eo (fun b => eo (R0 s b) m v) l u -/ simp only [ZE,a,b,smul_eq_mul]
  unfold RB; split_ifs with p q
  --> p : i < 25
  --> ⊢ ∑ b ∈ range 25, xk j b * ZL s i b + ∑ l ∈ range 5, ∑ u ∈ range 578, xy j l u * ZE s i l u = MM s i j
  · rw [MM,ze,if_pos (by omega)]; simp only [d p,smul_eq_mul]; congr 1; sc c hc
    --> c : ℕ;  hc : c < 25  ⊢ xk j c * ZL s i c = xk j c * ze (R0 s c) i
    simp only [ze,if_pos p,ZL,a,smul_eq_mul,R0s s _ c]
  --> p : ¬i < 25;  q : j < 25  ⊢ ∑ u ∈ range 578, NN (i - 25) u * ZE s j (nl (i - 25)) u = MM s i j
  · rw [MMs,MM,ze,if_neg p]; /-> ⊢ … = ∑ u ∈ range 578, NN (i - 25) u • eo (fun c => ze (R0 s c) j) (nl (i - 25)) u -/ simp only [d q,smul_eq_mul]
  --> p : ¬i < 25;  q : ¬j < 25
  --> ⊢ ∑ u ∈ range 578, NN (j - 25) u * NR s (i - 25) (nl (j - 25)) u = MM s i j
  · rw [MM,ze,if_neg q]; sc u hu; rw [← c,ze,if_neg p,NR,if_pos (by unfold nl; omega)]; /-> u : ℕ;  hu : u < 578  ⊢ NN (j - 25) u * ∑ u_1 ∈ range 578, NN (i - 25) u_1 * RE s (nl (i - 25)) (nl (j - 25)) u u_1 = NN (j - 25) u • ∑ u_1 ∈ range 578, NN (i - 25) u_1 • eo (fun b => eo (R0 s b) (nl (j - 25)) u) (nl (i - 25)) u_1 -/ simp only [b,smul_eq_mul]
theorem eI8 (k) : eI k<818 := by unfold eI; /-> ⊢ min (dn 7 k) 817 < 818 -/ omega
theorem rJ8 (b r) : rJ b r<818 := by unfold rJ; /-> ⊢ (if b < 25 then min (dn 21 (rid b r)) 817 else 240 + (b - 25) % 578) < 818 -/ split_ifs <;> omega
theorem bt_le {F G : ℕ → ℕ → ℝ} {t} (h : ∀ i<818, ∀ j<818, |F i j-G i j| ≤ t) (b) : |bt F b-bt G b| ≤ n1 b*t := by
  simp only [bt,n1,← sum_sub_distrib,sum_mul,smul_eq_mul,← mul_sub]
  --> ⊢ |∑ x ∈ range (nrow b), ∑ x_1 ∈ range (rn (rid b x)), ex (ro (rid b x) + x_1) * (F (eI (ro (rid b x) + x_1)) (rJ b x) - G (eI (ro (rid b x) + x_1)) (rJ b x))| ≤ ∑ x ∈ range (nrow b), ∑ i ∈ range (rn (rid b x)), |ex (ro (rid b x) + i)| * t
  iterate 2 refine (abs_sum_le_sum_abs _ _).trans (sum_le_sum fun _ _ => ?_)
  --> x✝² : x✝³ ∈ range (nrow b);  x✝ : x✝¹ ∈ range (rn (rid b x✝³))
  --> ⊢ |ex (ro (rid b x✝³) + x✝¹) * (F (eI (ro (rid b x✝³) + x✝¹)) (rJ b x✝³) - G (eI (ro (rid b x✝³) + x✝¹)) (rJ b x✝³))| ≤ |ex (ro (rid b x✝³) + x✝¹)| * t
  rw [abs_mul]; gcongr; /-> ⊢ |F (eI (ro (rid b x✝³) + x✝¹)) (rJ b x✝³) - G (eI (ro (rid b x✝³) + x✝¹)) (rJ b x✝³)| ≤ t -/ exact h _ (eI8 _) _ (rJ8 _ _)
def RX (x b c : ℕ) : ℝ := bt (fun i j => bt (fun k l => if x=0 then RI i k j l else RI i l j k) c) b
theorem K2_le (H : N3.Facts) (x b c) : |K2 x b c-RX x b c| ≤ n1 b*(n1 c*7e-8) := by
  have a (w i j k l) : kw w x i j k l=w*if x=0 then ker i k j l else ker i l j k := by unfold kw; /-> ⊢ (if w = 0 then 0 else …) = w * if x = 0 then ker i k j l else ker i l j k -/ by_cases h : w=0 <;> simp [h]
  have : K2 x b c=bt (fun i j => bt (fun k l => ((if x=0 then ker i k j l else ker i l j k:ℕ):ℝ)/4294967296) c) b := by
    simp only [K2,K1,a,bt,Nat.cast_sum,Nat.cast_mul,← sum_sub_distrib,smul_eq_mul,mul_sum,sum_div]; sci; unfold ex; /-> x✝⁶ : x✝⁷ ∈ range (nrow b);  x✝⁴ : x✝⁵ ∈ range (rn (rid b x✝⁷));  x✝² : x✝³ ∈ range (nrow c);  x✝ : x✝¹ ∈ range (rn (rid c x✝³))  ⊢ (long) -/ ring
  rw [this]; refine bt_le (fun i hi j hj => bt_le (fun k hk l hl => ?_) c) b
  --> i : ℕ;  hi : i < 818;  j : ℕ;  hj : j < 818;  k : ℕ;  hk : k < 818;  l : ℕ;  hl : l < 818
  --> ⊢ |↑(if x = 0 then ker i k j l else ker i l j k) / 4294967296 - if x = 0 then RI i k j l else RI i l j k| ≤ 7e-8
  split_ifs <;> apply ker_ok <;> assumption
def sn (s : ℕ) : ℝ := if s=0 then 1 else -1
def vv (c : ℕ → ℕ → ℝ) (i : ℕ) : ℝ := if i<25 then c (i/5) (i%5) else Σ[p<823] nh (nl (i-25)) (i-25) p*c (nl (i-25)) p
section
variable {E : Type} [NormedAddCommGroup E] [InnerProductSpace ℝ E] (p : ℕ → ℕ → E)
def ch (s : ℕ) (v : ℕ → ℝ) : E := Σ[i<1125] v i•ze (bt fun i j => p i j+sn s•p j i) i
theorem bt_in (b w) : ⟪bt p b,w⟫=bt (fun i j => ⟪p i j,w⟫) b := by simp only [bt,sum_inner,real_inner_smul_left,smul_eq_mul]
theorem ch_in (s v w) : ⟪ch p s v,w⟫=Σ[i<1125] v i*ze (bt fun i j => ⟪p i j+sn s•p j i,w⟫) i := by
  simp only [ch,ze_eq,bt_in,sum_inner,real_inner_smul_left,smul_eq_mul]
theorem ch_0 (s v w) (h : ∀ i j, ⟪p i j+sn s•p j i,w⟫=0) : ⟪ch p s v,w⟫=0 := by simp [ch_in,h,ze_eq,bt]
theorem ch_le (H : N3.Facts) (F : N4.Facts) (hp : ∀ i j k l, ⟪p i j,p k l⟫=RI i k j l) {s} (hs : s<2) {c : ℕ → ℕ → ℝ} (hc : ∀ i j, c i j=sn s*c j i) : ⟪ch p s (vv c),ch p s (vv c)⟫ ≤ 2*quad 1125 BB (vv c) := by
  set G := bt fun i j => p i j+sn s•p j i with hG
  have br (p : ℕ → ℕ → E) (b w) : ⟪w,bt p b⟫=bt (fun i j => ⟪w,p i j⟫) b := by simp only [bt,inner_sum,real_inner_smul_right,smul_eq_mul]
  have r1 (b c) : ⟪bt p b,bt p c⟫=RX 0 b c := by rw [bt_in]; /-> ⊢ bt (fun i j => ⟪p i j, bt p c⟫) b = RX 0 b c -/ simp [br,RX,hp]
  have r2 (b c) : ⟪bt p b,bt (fun i j => p j i) c⟫=RX 1 b c := by rw [bt_in]; /-> ⊢ bt (fun i j => ⟪p i j, bt (fun i j => p j i) c⟫) b = RX 1 b c -/ simp [br,RX,hp]
  have r3 (b c) : ⟪bt (fun i j => p j i) b,bt p c⟫=RX 1 b c := by rw [bt_in]; /-> ⊢ bt (fun i j => ⟪p j i, bt p c⟫) b = RX 1 b c -/ simp [br,RX,hp,RI_sw]
  have r4 (b c) : ⟪bt (fun i j => p j i) b,bt (fun i j => p j i) c⟫=RX 0 b c := by rw [bt_in]; /-> ⊢ bt (fun i j => ⟪p j i, bt (fun i j => p j i) c⟫) b = RX 0 b c -/ simp [br,RX,hp,RI_sw]
  have g (b) : G b=bt p b+sn s•bt (fun i j => p j i) b := by simp only [hG,bt,smul_add,sum_add_distrib,smul_sum,smul_comm (sn s)]
  have k (x) (h : x<2) (b c) : |RK x b c-RX x b c| ≤ n1 b*(n1 c*7e-8) := by
    have a {b c} (h : c ≤ b) : RKt x b c=K2 x b c := by simp [RKt,RKf,K3,h]
    unfold RK; split_ifs with u
    --> u : c ≤ b  ⊢ |RKt x b c - RX x b c| ≤ n1 b * (n1 c * 7e-8)
    · rw [a u]; /-> ⊢ |K2 x b c - RX x b c| ≤ n1 b * (n1 c * 7e-8) -/ exact K2_le H ..
    --> u : ¬c ≤ b  ⊢ |RKt x c b - RX x b c| ≤ n1 b * (n1 c * 7e-8)
    have : RX x b c=RX x c b := by interval_cases x; rw [← r1,real_inner_comm,r1]; /-> h : 1 < 2;  a : ∀ {b c : ℕ}, c ≤ b → RKt 1 b c = K2 1 b c  ⊢ RX 1 b c = RX 1 c b -/ rw [← r2,real_inner_comm,r3]
    rw [a (by omega),this,mul_left_comm]; /-> ⊢ |K2 x c b - RX x c b| ≤ n1 c * (n1 b * 7e-8) -/ exact K2_le H ..
  have q (x : ℕ → ℝ) : ⟪Σ[b<2915] x b•G b,Σ[b<2915] x b•G b⟫ ≤ 2*Σ[b<2915] x b•Σ[c<2915] x c•R0 s b c := by
    have r (b) : 0<rg b := lt_max_of_lt_right (by norm_num)
    have a := sum_sq_le_sum_mul_sum_of_sq_le_mul (range 2915) (r:=fun b => |x b| *n1 b) (f:=fun b => n1 b^2/rg b) (g:=fun b => rg b*x b^2) (fun b _ => by have := r b; positivity) (fun b _ => by have := r b; positivity) (fun b _ => by have := r b; rw [mul_pow,sq_abs]; apply le_of_eq; /-> b : ℕ;  x✝ : b ∈ range 2915;  this : 0 < rg b  ⊢ x b ^ 2 * n1 b ^ 2 = n1 b ^ 2 / rg b * (rg b * x b ^ 2) -/ field_simp)
    --> a : (∑ i ∈ range 2915, |x i| * n1 i) ^ 2 ≤ (∑ i ∈ range 2915, n1 i ^ 2 / rg i) * ∑ i ∈ range 2915, rg i * x i ^ 2
    have b : 0 ≤ Σ[b<2915] rg b*x b^2 := sum_nonneg fun b _ => by have := r b; /-> b : ℕ;  x✝ : b ∈ range 2915;  this : 0 < rg b  ⊢ 0 ≤ rg b * x b ^ 2 -/ positivity
    have d : Σ[b<2915] rg b*x b^2=Σ[b<2915] Σ[c<2915] x b*x c*(if b=c then rg b else 0) := by sc b h; simp [h]; /-> b : ℕ;  h : b < 2915  ⊢ rg b * x b ^ 2 = x b * x b * rg b -/ ring
    suffices ⟪Σ[b<2915] x b•G b,Σ[b<2915] x b•G b⟫+2*Σ[b<2915] rg b*x b^2 ≤ 2*(Σ[b<2915] x b•Σ[c<2915] x c•R0 s b c)+28e-8*(Σ[b<2915] |x b| *n1 b)^2 by linarith [mul_le_mul_of_nonneg_left F.1 b]
    rw [d,sq,sum_mul_sum,sum_inner]; simp only [inner_sum,smul_eq_mul,mul_sum,← sum_add_distrib]; sle b hb; sle c hc
    --> hc✝ : ∀ (i j : ℕ), c✝ i j = sn s * c✝ j i;  b : ℕ;  hb : b < 2915;  c : ℕ;  hc : c < 2915
    --> ⊢ ⟪x b • G b, x c • G c⟫ + 2 * (x b * x c * if b = c then rg b else 0) ≤ 2 * (x b * (x c * R0 s b c)) + 28e-8 * (|x b| * n1 b * (|x c| * n1 c))
    have u := abs_le.1 (k 0 (by omega) b c); have v := abs_le.1 (k 1 (by omega) b c)
    --> u : -(n1 b * (n1 c * 7e-8)) ≤ RK 0 b c - RX 0 b c ∧ RK 0 b c - RX 0 b c ≤ n1 b * (n1 c * 7e-8)
    --> v : -(n1 b * (n1 c * 7e-8)) ≤ RK 1 b c - RX 1 b c ∧ RK 1 b c - RX 1 b c ≤ n1 b * (n1 c * 7e-8)
    have w : |⟪G b,G c⟫+2*(if b=c then rg b else 0)-2*R0 s b c| ≤ 28e-8*n1 b*n1 c := by
      simp only [g,inner_add_left,inner_add_right,real_inner_smul_left,real_inner_smul_right,r1,r2,r3,r4,R0,sn]
      --> ⊢ |(RX 0 b c + (if s = 0 then 1 else -1) * RX 1 b c + ((if s = 0 then 1 else -1) * RX 1 b c + (if s = 0 then 1 else -1) * ((if s = 0 then 1 else -1) * RX 0 b c)) + 2 * if b = c then rg b else 0) - 2 * ((if s = 0 then RK 0 b c + RK 1 b c else RK 0 b c - RK 1 b c) + if b = c then rg b else 0)| ≤ 28e-8 * n1 b * n1 c
      rw [abs_le]; /-> ⊢ -(28e-8 * n1 b * n1 c) ≤ … ∧ (RX 0 b c + (if s = 0 then 1 else -1) * RX 1 b c + ((if s = 0 then 1 else -1) * RX 1 b c + (if s = 0 then 1 else -1) * ((if s = 0 then 1 else -1) * RX 0 b c)) + 2 * if b = c then rg b else 0) - 2 * ((if s = 0 then RK 0 b c + RK 1 b c else RK 0 b c - RK 1 b c) + if b = c then rg b else 0) ≤ 28e-8 * n1 b * n1 c -/ split_ifs <;> constructor <;> linarith only [u.1,u.2,v.1,v.2]
    have w := mul_le_mul_of_nonneg_left w (abs_nonneg (x b*x c))
    --> w : |x b * x c| * … ≤ |x b * x c| * (28e-8 * n1 b * n1 c)
    rw [← abs_mul] at w; have w := (le_abs_self _).trans w
    --> w✝ : |x b * x c * ((⟪G b, G c⟫ + 2 * if b = c then rg b else 0) - 2 * R0 s b c)| ≤ |x b * x c| * (28e-8 * n1 b * n1 c)
    --> w : x b * x c * (… - 2 * R0 s b c) ≤ |x b * x c| * (28e-8 * n1 b * n1 c)
    rw [abs_mul] at w; rw [real_inner_smul_left,real_inner_smul_right]; /-> w : … ≤ |x b| * |x c| * (28e-8 * n1 b * n1 c)  ⊢ x b * (x c * ⟪G b, G c⟫) + … ≤ … -/ linarith only [w]
  have z {M : Type} [AddCommGroup M] [Module ℝ M] (G : ℕ → M) : Σ[b<2915] (Σ[i<1125] vv c i*ZZ i b)•G b=Σ[i<1125] vv c i•ze G i := by
    simp only [ze_eq,sum_smul,smul_sum,mul_smul]; /-> ⊢ ∑ x ∈ range 2915, ∑ x_1 ∈ range 1125, vv c x_1 • ZZ x_1 x • G x = ∑ x ∈ range 1125, ∑ x_1 ∈ range 2915, vv c x • ZZ x x_1 • G x_1 -/ exact sum_comm
  have q := q fun b => Σ[i<1125] vv c i*ZZ i b
  --> q : ⟪∑ b ∈ range 2915, (∑ i ∈ range 1125, vv c i * ZZ i b) • G b, ∑ b ∈ range 2915, (∑ i ∈ range 1125, vv c i * ZZ i b) • G b⟫ ≤ 2 * ∑ b ∈ range 2915, (∑ i ∈ range 1125, vv c i * ZZ i b) • ∑ c_1 ∈ range 2915, (∑ i ∈ range 1125, vv c i * ZZ i c_1) • R0 s b c_1
  simp only [z] at q; refine q.trans (mul_le_mul_of_nonneg_left ?_ (by norm_num))
  --> q : ⟪∑ i ∈ range 1125, vv c i • ze G i, ∑ i ∈ range 1125, vv c i • ze G i⟫ ≤ 2 * ∑ i ∈ range 1125, vv c i • ze (fun b => ∑ i ∈ range 1125, vv c i • ze (R0 s b) i) i
  --> ⊢ ∑ i ∈ range 1125, vv c i • ze (fun b => ∑ i ∈ range 1125, vv c i • ze (R0 s b) i) i ≤ quad 1125 BB (vv c)
  have a : 0 ≤ quad 1125 _ (vv c) := F.2.1 s hs (vv c)
  --> a : 0 ≤ quad 1125 (fun i j => BB i j + PJ s i j - if j < i then 2 * RB s i j else if j = i then RB s i j else 0) (vv c)
  rw [quad_tr,tr_sub,tr_add,tr_low (fun i _ j h => RB_eq s h) (MMs s) (fun _ _ => mul_comm _ _)] at a
  --> a : 0 ≤ ((tr 1125 BB fun p q => vv c p * vv c q) + tr 1125 (PJ s) fun p q => vv c p * vv c q) - tr 1125 (fun i j => MM s i j) fun x x_1 => vv c x * vv c x_1
  have b : tr 1125 (PJ s) (fun p q => vv c p*vv c q)=0 := by
    refine sum_eq_zero fun i hi => ?_
    --> i : ℕ;  hi : i ∈ range 1125  ⊢ ∑ q ∈ range 1125, PJ s i q * (fun p q => vv c p * vv c q) i q = 0
    by_cases h : i<25; swap; /-> h : ¬i < 25 -/ simp [PJ,h]
    --> h : i < 25
    simp only [PJ,h,if_true,mul_assoc,← mul_sum,one0]; rw [← sn]
    --> ⊢ 100000000 * ∑ i_1 ∈ range 1125, ((if i_1 = i then 1 else 0) - if i_1 = 5 * (i % 5) + i / 5 then sn s else 0) * (vv c i * vv c i_1) = 0
    simp only [sub_mul,sum_sub_distrib,ite_mul,zero_mul,sum_ite_eq',hi,if_true]
    --> ⊢ 100000000 * (1 * (vv c i * vv c i) - if 5 * (i % 5) + i / 5 ∈ range 1125 then sn s * (vv c i * vv c (5 * (i % 5) + i / 5)) else 0) = 0
    rw [if_pos (mem_range.2 (by omega))]; unfold vv; rw [if_pos h,if_pos (by omega),show (5*(i%5)+i/5)/5=i%5 by omega,show (5*(i%5)+i/5)%5=i/5 by omega,hc (i/5)]; /-> ⊢ 100000000 * (1 * (sn s * c (i % 5) (i / 5) * (sn s * c (i % 5) (i / 5))) - sn s * (sn s * c (i % 5) (i / 5) * c (i % 5) (i / 5))) = 0 -/ ring
  have d : Σ[i<1125] vv c i•ze (fun b => Σ[j<1125] vv c j•ze (R0 s b) j) i=tr 1125 (MM s) fun p q => vv c p*vv c q := by
    sc i hi; rw [ze_eq]; simp only [smul_eq_mul,mul_sum]; rw [sum_comm]; sc j hj; rw [MMs,MM,ze_eq,sum_mul]; sc b hb; rw [smul_eq_mul]; /-> i : ℕ;  hi : i < 1125;  j : ℕ;  hj : j < 1125;  b : ℕ;  hb : b < 2915  ⊢ vv c i * (ZZ i b * (vv c j * ze (R0 s b) j)) = ZZ i b * ze (R0 s b) j * (vv c i * vv c j) -/ ring
  rw [d,quad_tr]; /-> ⊢ (tr 1125 (MM s) fun p q => vv c p * vv c q) ≤ tr 1125 BB fun p q => vv c p * vv c q -/ linarith only [a,b]
end
theorem s25 (f : ℕ → ℝ) : Σ[z<25] f z=Σ[i<5] Σ[j<5] f (5*i+j) := sum_mul_range 5 5 f
theorem v1 {c : ℕ → ℕ → ℝ} {i j} (h : i<5) (k : j<5) : vv c (5*i+j)=c i j := by rw [vv,if_pos (by omega)]; /-> ⊢ c ((5 * i + j) / 5) ((5 * i + j) % 5) = c i j -/ congr 1 <;> omega
theorem sp (f : ℕ → ℝ) : Σ[i<1125] f i=(Σ[i<25] f i)+Σ[k<1100] f (25+k) := by rw [← sum_range_add]
theorem sap {M : Type} [AddCommGroup M] [Module ℝ M] (c : ℝ) (f : M →ₗ[ℝ] ℝ) (x) : (c•f) x=c•f x := by simp
theorem ei_e {a u} (h : a<5) (k : u<578) : ei a u=25+578*a+u := by rw [ei]; /-> ⊢ min (25 + 578 * a + u) 2914 = 25 + 578 * a + u -/ omega
theorem bt_e (F : ℕ → ℕ → ℝ) {a u b} (h : a<5) (k : u<578) (e : b=25+578*a+u) : bt F b=Σ[e<rn a] ex (ro a+e)•F (eI (ro a+e)) (240+u) := by
  have x : ¬b<25 := by omega
  have n : nrow b=1 := by rw [nrow,if_neg x]
  have y : rid b 0=a := by rw [rid,if_neg x]; /-> ⊢ (b - 25) / 578 = a -/ omega
  have z : rJ b 0=240+u := by rw [rJ,if_neg x]; /-> ⊢ 240 + (b - 25) % 578 = 240 + u -/ omega
  rw [bt,n,sum_range_one,y,z]
theorem La0 {M : Type} [AddCommGroup M] [Module ℝ M] (T : M →ₗ[ℝ] M →ₗ[ℝ] ℝ) (n) (a : ℕ → ℝ) (x : ℕ → M) (y) : T (Σ[i<n] a i•x i) y=Σ[i<n] a i•T (x i) y := by simp
theorem La1 {e} (he : Frame e) (T : (Space → ℝ) →ₗ[ℝ] (Space → ℝ) →ₗ[ℝ] ℝ) (l) (hl : l<5) (u) (hu : u<578) : eo (bt fun i j => T (gg i) (gg j)) l u=T (e l) (gg (240+u)) := by
  rw [he.c l hl,La0,eo]; sc a ha; /-> a : ℕ;  ha : a < 5  ⊢ OO l a • bt (fun i j => (T (gg i)) (gg j)) (ei a u) = OO l a • (T (row a)) (gg (240 + u)) -/ rw [bt_e _ ha hu (ei_e ha hu),row,La0]
theorem La {e} (he : Frame e) (T : (Space → ℝ) →ₗ[ℝ] (Space → ℝ) →ₗ[ℝ] ℝ) (c : ℕ → ℕ → ℝ) (hc : ∀ p q, T (e p) (e q)=c p q) (l) (hl : l<5) (u) (hu : u<578) : eo (bt fun i j => T (gg i) (gg j)) l u=Σ[q<823] LO q u*c l q := by
  have k : 240+u<818 := by linarith
  rw [La1 he T l hl u hu,he.g _ k,map_sum]; sc q hq; /-> q : ℕ;  hq : q < 823  ⊢ (T (e l)) (LL (240 + u + 5) q • e q) = LO q u * c l q -/ rw [map_smul,hc,LO,smul_eq_mul]
theorem Lb (F : N4.Facts) {e} (he : Frame e) (T : (Space → ℝ) →ₗ[ℝ] (Space → ℝ) →ₗ[ℝ] ℝ) (c : ℕ → ℕ → ℝ) (hc : ∀ p q, T (e p) (e q)=c p q) (b) (hb : b<25) : bt (fun i j => T (gg i) (gg j)) b=tr 513 (fun p q => XL p q b) c := by
  have g {v} (h : v<508) : gg v=Σ[p<513] LL (v+5) p•e p := (he.g v (by omega)).trans (trunc (by omega) fun i _ _ => by rw [LL0 (by omega),zero_smul])
  simp only [XL,tr_sum]; sc r hr; obtain ⟨u,v⟩ := F.2.2.1 b hb r hr
  --> r : ℕ;  hr : r < nrow b;  u : rJ b r < 508;  v : ∀ e < rn (rid b r), eI (ro (rid b r) + e) < 508
  --> ⊢ ∑ e ∈ range (rn (rid b r)), ex (ro (rid b r) + e) • (fun i j => (T (gg i)) (gg j)) (eI (ro (rid b r) + e)) (rJ b r) = tr 513 (fun p q => if rJ b r + 5 < q then 0 else YY p (rid b r) * LL (rJ b r + 5) q) c
  have this (p q) : (if rJ b r+5<q then 0 else YY p (rid b r)*LL (rJ b r+5) q)=YY p (rid b r)*LL (rJ b r+5) q := by split_ifs with h; rw [LL0 h,mul_zero]; /-> h : ¬rJ b r + 5 < q  ⊢ YY p (rid b r) * LL (rJ b r + 5) q = YY p (rid b r) * LL (rJ b r + 5) q -/ rfl
  simp only [this]; simp only [YY,sum_mul,tr_sum]; sc k hk
  --> k : ℕ;  hk : k < rn (rid b r)
  --> ⊢ ex (ro (rid b r) + k) • (T (gg (eI (ro (rid b r) + k)))) (gg (rJ b r)) = tr 513 (fun p q => ex (ro (rid b r) + k) * LL (eI (ro (rid b r) + k) + 5) p * LL (rJ b r + 5) q) c
  simp only [g u,g (v k hk),map_sum,map_smul,LinearMap.sum_apply,sap,hc,smul_eq_mul,mul_sum,tr]; rw [sum_comm]; sci; /-> x✝² : x✝³ ∈ range 513;  x✝ : x✝¹ ∈ range 513  ⊢ ex (ro (rid b r) + k) * (LL (rJ b r + 5) x✝¹ * (LL (eI (ro (rid b r) + k) + 5) x✝³ * c x✝³ x✝¹)) = ex (ro (rid b r) + k) * LL (eI (ro (rid b r) + k) + 5) x✝³ * LL (rJ b r + 5) x✝¹ * c x✝³ x✝¹ -/ ring
theorem Ld (G : ℕ → ℝ) (c : ℕ → ℕ → ℝ) (a : ∀ l<5, ∀ u<578, eo G l u=Σ[q<823] LO q u*c l q) (b : ∀ b<25, G b=tr 513 (fun p q => XL p q b) c) (z) (h : z<25) : ze G z=tr 823 (xi z) c-(Σ[j<25] Ga z j*vv c j)/2 := by
  have : tr 823 (fun p q => if p<5 then XE z p q else 0) c=(Σ[l<5] Σ[u<578] xy z l u•eo G l u)+(Σ[j<25] Ga z j*vv c j)/2 := by
    rw [tr,trunc (k:=5) (by omega) (fun i h _ => by simp [h.not_gt]),s25,sum_div,← sum_add_distrib]; sc l hl
    --> l : ℕ;  hl : l < 5
    --> ⊢ ∑ q ∈ range 823, (if l < 5 then XE z l q else 0) * c l q = … + (∑ j ∈ range 5, Ga z (5 * l + j) * vv c (5 * l + j)) / 2
    simp only [hl,if_true,XE,add_mul,sum_add_distrib,ite_mul,zero_mul,sum_mul]; refine congrArg₂ (·+·) ?_ ?_
    --> ⊢ ∑ x ∈ range 823, ∑ i ∈ range 578, xy z l i * LO x i * c l x = ∑ u ∈ range 578, xy z l u • eo G l u
    · rw [sum_comm]; sc u hu; /-> u : ℕ;  hu : u < 578  ⊢ ∑ x ∈ range 823, xy z l u * LO x u * c l x = xy z l u • eo G l u -/ simp only [a l hl u hu,smul_eq_mul,mul_sum,mul_assoc]
    --> ⊢ (∑ x ∈ range 823, if x < 5 then Ga z (5 * l + x) / 2 * c l x else 0) = …
    · rw [guard (by omega),sum_div]; sc q hq; rw [v1 hl hq]; /-> q : ℕ;  hq : q < 5  ⊢ Ga z (5 * l + q) / 2 * c l q = Ga z (5 * l + q) * c l q / 2 -/ ring
  unfold xi; rw [tr_add,tr_guard (by omega),this,ze,if_pos h,← add_assoc,add_sub_cancel_right,add_left_inj]
  --> ⊢ ∑ b ∈ range 25, xk z b • G b = tr 513 (XI z) c
  unfold XI; rw [tr_sum]; sc k hk; rw [tr_mul,b k hk]; /-> k : ℕ;  hk : k < 25  ⊢ xk z k • tr 513 (fun p q => XL p q k) c = xk z k * tr 513 (fun p q => XL p q k) c -/ rfl
theorem Lff (G : ℕ → ℝ) (c : ℕ → ℕ → ℝ) (a : ∀ l<5, ∀ u<578, eo G l u=Σ[q<823] LO q u*c l q) (k) : ze G (25+k)=vv c (25+k)+(Σ[j<25] BB (25+k) j*vv c j)/2 := by
  have n : nl k<5 := by unfold nl; /-> ⊢ min ((k - 110) / 220) 4 < 5 -/ omega
  have x : ¬25+k<25 := by omega
  have : Σ[j<25] BB (25+k) j*vv c j=Σ[p<823] if p<5 then 2*NH p k*c (nl k) p else 0 := by
    rw [s25,guard (by omega),sum_comm]; sc j hj
    --> j : ℕ;  hj : j < 5
    --> ⊢ ∑ x ∈ range 5, BB (25 + k) (5 * x + j) * vv c (5 * x + j) = 2 * NH j k * c (nl k) j
    trans Σ[i<5] if i=nl k then 2*NH j k*c i j else 0; swap; /-> ⊢ (∑ i ∈ range 5, if i = nl k then 2 * NH j k * c i j else 0) = 2 * NH j k * c (nl k) j -/ simp [n]
    --> ⊢ … = ∑ i ∈ range 5, if i = nl k then 2 * NH j k * c i j else 0
    sc i hi; rw [v1 hi hj,BB,if_neg x,if_pos (by omega),show (5*i+j)/5=i by omega,show (5*i+j)%5=j by omega]; /-> i : ℕ;  hi : i < 5  ⊢ (if i = nl (25 + k - 25) then 2 * NH j (25 + k - 25) else 0) * c i j = … -/ simp
  rw [this,ze,vv,if_neg x,if_neg x,Nat.add_sub_cancel_left,sum_div,← sum_add_distrib]
  --> ⊢ ∑ u ∈ range 578, NN k u • eo G (nl k) u = ∑ x ∈ range 823, (nh (nl k) k x * c (nl k) x + (if x < 5 then 2 * NH x k * c (nl k) x else 0) / 2)
  trans Σ[p<823] NH p k*c (nl k) p
  --> ⊢ ∑ u ∈ range 578, NN k u • eo G (nl k) u = ∑ p ∈ range 823, NH p k * c (nl k) p
  · simp only [NH,sum_mul]; rw [sum_comm]; sc u hu; rw [a _ n u hu,smul_eq_mul,mul_sum]; sc p hp
    --> u : ℕ;  hu : u < 578;  p : ℕ;  hp : p < 823
    --> ⊢ NN k u * (LO p u * c (nl k) p) = (if 240 + u + 5 < p then 0 else NN k u * LO p u) * c (nl k) p
    split_ifs with h; simp [LO,LL0 h]; /-> h : ¬240 + u + 5 < p  ⊢ NN k u * (LO p u * c (nl k) p) = NN k u * LO p u * c (nl k) p -/ ring
  --> ⊢ ∑ p ∈ range 823, NH p k * c (nl k) p = …
  sc p hp; unfold nh; by_cases h : p<5
  --> p : ℕ;  hp : p < 823;  h : p < 5
  --> ⊢ NH p k * c (nl k) p = (if nl k = nl k ∧ 5 ≤ p then NH p k else 0) * c (nl k) p + (if p < 5 then 2 * NH p k * c (nl k) p else 0) / 2
  · simp [h,h.not_ge]; /-> ⊢ NH p k * c (nl k) p = 2 * NH p k * c (nl k) p / 2 -/ ring
  --> p : ℕ;  hp : p < 823;  h : ¬p < 5
  --> ⊢ NH p k * c (nl k) p = (if nl k = nl k ∧ 5 ≤ p then NH p k else 0) * c (nl k) p + (if p < 5 then 2 * NH p k * c (nl k) p else 0) / 2
  · simp [h,not_lt.1 h]
theorem Lf_eq (F : N4.Facts) {e} (he : Frame e) (T : (Space → ℝ) →ₗ[ℝ] (Space → ℝ) →ₗ[ℝ] ℝ) (c : ℕ → ℕ → ℝ) (hc : ∀ p q, T (e p) (e q)=c p q) :
    2*(Σ[i<1125] vv c i*ze (bt fun i j => T (gg i) (gg j)) i)-quad 1125 BB (vv c)=Q2 fun i j p q => c i j*c p q := by
  have a := La he T c hc; have d := Ld _ c a (Lb F he T c hc); have f := Lff _ c a; clear a
  --> d : ∀ z < 25, ze (bt fun i j => (T (gg i)) (gg j)) z = tr 823 (xi z) c - (∑ j ∈ range 25, Ga z j * vv c j) / 2
  --> f : ∀ (k : ℕ), ze (bt fun i j => (T (gg i)) (gg j)) (25 + k) = vv c (25 + k) + (∑ j ∈ range 25, BB (25 + k) j * vv c j) / 2
  generalize (bt fun i j => T (gg i) (gg j))=G at d f ⊢
  --> G : ℕ → ℝ;  d : ∀ z < 25, ze G z = tr 823 (xi z) c - (∑ j ∈ range 25, Ga z j * vv c j) / 2
  --> f : ∀ (k : ℕ), ze G (25 + k) = vv c (25 + k) + (∑ j ∈ range 25, BB (25 + k) j * vv c j) / 2
  --> ⊢ 2 * ∑ i ∈ range 1125, vv c i * ze G i - quad 1125 BB (vv c) = Q2 fun i j p q => c i j * c p q
  trans Σ[i<1125] vv c i*(2*ze G i-Σ[j<1125] BB i j*vv c j)
  --> ⊢ … = ∑ i ∈ range 1125, vv c i * (2 * ze G i - ∑ j ∈ range 1125, BB i j * vv c j)
  · rw [quad_tr,tr,mul_sum,← sum_sub_distrib]; sc i hi; rw [mul_sub,mul_sum]; refine congrArg₂ (·-·) ?_ ?_; ring; sci; /-> i : ℕ;  hi : i < 1125;  x✝¹ : ℕ;  x✝ : x✝¹ ∈ range 1125  ⊢ BB i x✝¹ * (vv c i * vv c x✝¹) = vv c i * (BB i x✝¹ * vv c x✝¹) -/ ring
  --> ⊢ ∑ i ∈ range 1125, vv c i * (2 * ze G i - ∑ j ∈ range 1125, BB i j * vv c j) = Q2 fun i j p q => c i j * c p q
  rw [sp,Q2]; refine congrArg₂ (·+·) ?_ ?_
  --> ⊢ ∑ i ∈ range 25, … = 2 * ∑ i ∈ range 5, ∑ j ∈ range 5, tr 823 (xi (5 * i + j)) fun p q => c i j * c p q
  · rw [s25]; simp only [mul_sum]; sc i hi; sc j hj
    --> i : ℕ;  hi : i < 5;  j : ℕ;  hj : j < 5
    --> ⊢ vv c (5 * i + j) * (2 * ze G (5 * i + j) - ∑ j_1 ∈ range 1125, BB (5 * i + j) j_1 * vv c j_1) = 2 * …
    have h : 5*i+j<25 := by omega
    have : Σ[k<1125] BB (5*i+j) k*vv c k= -Σ[k<25] Ga (5*i+j) k*vv c k := by
      simp only [BB,h,if_true,ite_mul,zero_mul]; rw [guard (by omega)]; /-> ⊢ ∑ i_1 ∈ range 25, -Ga (5 * i + j) i_1 * vv c i_1 = -∑ k ∈ range 25, Ga (5 * i + j) k * vv c k -/ simp
    rw [v1 hi hj,d _ h,this]; simp only [tr,mul_left_comm _ (c i j),← mul_sum]; /-> ⊢ c i j * (2 * (∑ p ∈ range 823, ∑ q ∈ range 823, xi (5 * i + j) p q * c p q - (∑ j_1 ∈ range 25, Ga (5 * i + j) j_1 * vv c j_1) / 2) - -∑ j_1 ∈ range 25, Ga (5 * i + j) j_1 * vv c j_1) = c i j * (2 * ∑ i_1 ∈ range 823, ∑ i_2 ∈ range 823, xi (5 * i + j) i_1 i_2 * c i_1 i_2) -/ ring
  --> ⊢ ∑ k ∈ range 1100, vv c (25 + k) * (2 * ze G (25 + k) - ∑ j ∈ range 1125, BB (25 + k) j * vv c j) = ∑ l ∈ range 5, tr 823 (UU l) fun p q => c l p * c l q
  simp only [UU_eq,tr_sum]; rw [sum_comm]; sc k hk
  --> k : ℕ;  hk : k < 1100
  --> ⊢ … = ∑ x ∈ range 5, tr 823 (fun p q => nh x k p * nh x k q) fun p q => c x p * c x q
  have n : nl k<5 := by unfold nl; omega
  have : Σ[j<1100] BB (25+k) (25+j)*vv c (25+j)=vv c (25+k) := by simp [BB,hk,one0]
  trans vv c (25+k)*vv c (25+k); rw [f,sp,this]; /-> ⊢ vv c (25 + k) * (2 * (vv c (25 + k) + (∑ j ∈ range 25, BB (25 + k) j * vv c j) / 2) - (∑ i ∈ range 25, BB (25 + k) i * vv c i + vv c (25 + k))) = vv c (25 + k) * vv c (25 + k) -/ ring
  --> ⊢ vv c (25 + k) * vv c (25 + k) = …
  rw [sum_eq_single_of_mem _ (mem_range.2 n) fun l _ h => by simp [tr,nh,h.symm],vv,if_neg (by omega),Nat.add_sub_cancel_left,sum_mul_sum,tr]; sci; /-> x✝² : x✝³ ∈ range 823;  x✝ : x✝¹ ∈ range 823  ⊢ nh (nl k) k x✝³ * c (nl k) x✝³ * (nh (nl k) k x✝¹ * c (nl k) x✝¹) = nh (nl k) k x✝³ * nh (nl k) k x✝¹ * (c (nl k) x✝³ * c (nl k) x✝¹) -/ ring
theorem exT {u : Config 2 → ℝ} (h : Rapid u) : ∃ T : (Space → ℝ) →ₗ[ℝ] (Space → ℝ) →ₗ[ℝ] ℝ, ∀ f g, Rapid f → Rapid g → T f g=∫ y, f (y 0)*g (y 1)*u y := by
  let S : Submodule ℝ (Space → ℝ) := ⟨⟨⟨{f | Rapid f},fun {a b} (h : Rapid a) (k : Rapid b) => h.add k⟩,(Rapid.zero : Rapid fun _ : Space => 0)⟩,fun c f (h : Rapid f) => (by fun_prop : Rapid fun x => c*f x)⟩
  obtain ⟨P,k⟩ := LinearMap.exists_extend (LinearMap.id : S →ₗ[ℝ] S)
  --> P : (Space → ℝ) →ₗ[ℝ] ↥S;  k : P ∘ₗ S.subtype = LinearMap.id
  have i (f g) : Integrable fun y : Config 2 => (P f).1 (y 0)*(P g).1 (y 1)*u y := by
    have a : Rapid (P f).1 := (P f).2; have b : Rapid (P g).1 := (P g).2
    exact ((a.pair b).mul_slow h.slow).integrable
  refine ⟨LinearMap.mk₂ ℝ (fun f g => ∫ y : Config 2, (P f).1 (y 0)*(P g).1 (y 1)*u y) ?_ ?_ ?_ ?_,fun f g a b => ?_⟩
  --> ⊢ ∀ (m₁ m₂ n : Space → ℝ), ∫ (y : Config 2), ↑(P (m₁ + m₂)) (y 0) * ↑(P n) (y 1) * u y = (∫ (y : Config 2), ↑(P m₁) (y 0) * ↑(P n) (y 1) * u y) + ∫ (y : Config 2), ↑(P m₂) (y 0) * ↑(P n) (y 1) * u y
  · intros; rw [← integral_add (i _ _) (i _ _)]; /-> m₁✝ m₂✝ n✝ : Space → ℝ  ⊢ ∫ (y : Config 2), ↑(P (m₁✝ + m₂✝)) (y 0) * ↑(P n✝) (y 1) * u y = ∫ (a : Config 2), ↑(P m₁✝) (a 0) * ↑(P n✝) (a 1) * u a + ↑(P m₂✝) (a 0) * ↑(P n✝) (a 1) * u a -/ simp [add_mul]
  --> ⊢ ∀ (c : ℝ) (m n : Space → ℝ), ∫ (y : Config 2), ↑(P (c • m)) (y 0) * ↑(P n) (y 1) * u y = c • ∫ (y : Config 2), ↑(P m) (y 0) * ↑(P n) (y 1) * u y
  · intros; rw [← integral_smul]; /-> c✝ : ℝ;  m✝ n✝ : Space → ℝ  ⊢ ∫ (y : Config 2), ↑(P (c✝ • m✝)) (y 0) * ↑(P n✝) (y 1) * u y = ∫ (a : Config 2), c✝ • (↑(P m✝) (a 0) * ↑(P n✝) (a 1) * u a) -/ simp [mul_assoc]
  --> ⊢ ∀ (m n₁ n₂ : Space → ℝ), ∫ (y : Config 2), ↑(P m) (y 0) * ↑(P (n₁ + n₂)) (y 1) * u y = (∫ (y : Config 2), ↑(P m) (y 0) * ↑(P n₁) (y 1) * u y) + ∫ (y : Config 2), ↑(P m) (y 0) * ↑(P n₂) (y 1) * u y
  · intros; rw [← integral_add (i _ _) (i _ _)]; /-> m✝ n₁✝ n₂✝ : Space → ℝ  ⊢ ∫ (y : Config 2), ↑(P m✝) (y 0) * ↑(P (n₁✝ + n₂✝)) (y 1) * u y = ∫ (a : Config 2), ↑(P m✝) (a 0) * ↑(P n₁✝) (a 1) * u a + ↑(P m✝) (a 0) * ↑(P n₂✝) (a 1) * u a -/ simp [add_mul,mul_add]
  --> ⊢ ∀ (c : ℝ) (m n : Space → ℝ), ∫ (y : Config 2), ↑(P m) (y 0) * ↑(P (c • n)) (y 1) * u y = c • ∫ (y : Config 2), ↑(P m) (y 0) * ↑(P n) (y 1) * u y
  · intros; rw [← integral_smul]; congr 1; ext; simp; /-> c✝ : ℝ;  m✝ n✝ : Space → ℝ;  x✝ : Config 2  ⊢ ↑(P m✝) (x✝ 0) * (c✝ * ↑(P n✝) (x✝ 1)) * u x✝ = c✝ * (↑(P m✝) (x✝ 0) * ↑(P n✝) (x✝ 1) * u x✝) -/ ring
  --> f g : Space → ℝ;  a : Rapid f;  b : Rapid g
  --> ⊢ ((LinearMap.mk₂ ℝ (fun f g => ∫ (y : Config 2), ↑(P f) (y 0) * ↑(P g) (y 1) * u y) ⋯ ⋯ ⋯ ⋯) f) g = …
  have k {f} (a : Rapid f) : (P f).1=f := congrArg Subtype.val (LinearMap.congr_fun k ⟨f,a⟩)
  rw [LinearMap.mk₂_apply,k a,k b]
theorem lp_in {f g : Config 2 → ℝ} (a : MemLp f 2 volume) (b : MemLp g 2 volume) : ⟪a.toLp f,b.toLp g⟫=∫ x, f x*g x := …  -- left out, as it's much like another proof
end Tw
open Tw in
theorem two (H : N3.Facts) (F : N4.Facts) {e} (he : Frame e) {u : Config 2 → ℝ} (hu : Rapid u) (c : ℕ → ℕ → ℝ) (hc : ∀ p q, c p q=∫ y, e p (y 0)*e q (y 1)*u y) :
    (Q2 fun i j p q => c i j*c p q)+(Q2 fun i j p q => c j i*c q p) ≤ ∫ y, 1/‖y 0-y 1‖*u y^2 := by
  obtain ⟨T,hT⟩ := exT hu
  --> T : (Space → ℝ) →ₗ[ℝ] (Space → ℝ) →ₗ[ℝ] ℝ
  --> hT : ∀ (f g : Space → ℝ), Rapid f → Rapid g → (T f) g = ∫ (y : Config 2), f (y 0) * g (y 1) * u y
  obtain ⟨p,w,hp,hw,ww⟩ : ∃ (p : ℕ → ℕ → Lp ℝ 2 (volume : Measure (Config 2))) (w : _), (∀ i j k l, ⟪p i j,p k l⟫=RI i k j l) ∧ (∀ i j, ⟪p i j,w⟫=T (gg i) (gg j)) ∧ ⟪w,w⟫=∫ y, 1/‖y 0-y 1‖*u y^2 := by
    have a (i j) : MemLp (fun y : Config 2 => gg i (y 0)*gg j (y 1)*√‖y 0-y 1‖) 2 volume := (((gg_rapid i).pair (gg_rapid j)).mul_slow (by fun_prop)).decays₂.memLp
    have b : MemLp (fun y : Config 2 => u y/√‖y 0-y 1‖) 2 volume := by
      have := hu.measurable
      --> this : Measurable u
      refine (memLp_two_iff_integrable_sq (Measurable.aestronglyMeasurable (by fun_prop))).2 ?_
      --> ⊢ Integrable (fun x => (u x / √‖x 0 - x 1‖) ^ 2) volume
      simp only [div_pow,sq_sqrt (norm_nonneg _)]; /-> ⊢ Integrable (fun x => u x ^ 2 / ‖x 0 - x 1‖) volume -/ fun_prop (disch := decide)
    refine ⟨fun i j => (a i j).toLp _,b.toLp _,fun i j k l => ?_,fun i j => ?_,?_⟩ <;> rw [lp_in]
    --> i j k l : ℕ
    --> ⊢ ∫ (x : Config 2), gg i (x 0) * gg j (x 1) * √‖x 0 - x 1‖ * (gg k (x 0) * gg l (x 1) * √‖x 0 - x 1‖) = RI i k j l
    · rw [RI]; congr 1; ext y; /-> y : Config 2  ⊢ gg i (y 0) * gg j (y 1) * √‖y 0 - y 1‖ * (gg k (y 0) * gg l (y 1) * √‖y 0 - y 1‖) = ‖y 0 - y 1‖ * (gg i (y 0) * gg j (y 1) * (gg k (y 0) * gg l (y 1))) -/ rw [mul_mul_mul_comm,mul_self_sqrt (norm_nonneg _),mul_comm]
    --> i j : ℕ
    --> ⊢ ∫ (x : Config 2), gg i (x 0) * gg j (x 1) * √‖x 0 - x 1‖ * (u x / √‖x 0 - x 1‖) = (T (gg i)) (gg j)
    · rw [hT _ _ (gg_rapid i) (gg_rapid j)]; refine integral_congr_ae (ae_distinct.mono fun y h => ?_)
      --> y : Config 2;  h : ∀ (i j : Fin 2), i ≠ j → y i ≠ y j
      --> ⊢ (fun x => …) y = (fun y => gg i (y 0) * gg j (y 1) * u y) y
      have := norm_pos_iff.2 (sub_ne_zero.2 (h 0 1 (by decide))); dsimp only; /-> this : 0 < ‖y 0 - y 1‖  ⊢ gg i (y 0) * gg j (y 1) * √‖y 0 - y 1‖ * (u y / √‖y 0 - y 1‖) = gg i (y 0) * gg j (y 1) * u y -/ field_simp
    --> ⊢ ∫ (x : Config 2), u x / √‖x 0 - x 1‖ * (u x / √‖x 0 - x 1‖) = ∫ (y : Config 2), 1 / ‖y 0 - y 1‖ * u y ^ 2
    · congr 1; ext y; rw [← sq,div_pow,sq_sqrt (norm_nonneg _)]; /-> y : Config 2  ⊢ u y ^ 2 / ‖y 0 - y 1‖ = 1 / ‖y 0 - y 1‖ * u y ^ 2 -/ ring
  --> p : ℕ → ℕ → ↥(Lp ℝ 2 volume);  w : ↥(Lp ℝ 2 volume)
  --> hp : ∀ (i j k l : ℕ), ⟪p i j, p k l⟫ = RI i k j l;  hw : ∀ (i j : ℕ), ⟪p i j, w⟫ = (T (gg i)) (gg j)
  --> ww : ⟪w, w⟫ = ∫ (y : Config 2), 1 / ‖y 0 - y 1‖ * u y ^ 2
  have k (s) (hs : s<2) : ∃ v, (Q2 fun i j p q => (c i j+sn s*c j i)*(c p q+sn s*c q p)) ≤ 2*⟪ch p s v,w⟫-⟪ch p s v,ch p s v⟫/2 := by
    have a := Lf_eq F he (T+sn s•T.flip) (fun i j => c i j+sn s*c j i) fun p q => by simp [hc,hT _ _ (he.r _) (he.r _)]
    --> a : 2 * ∑ i ∈ range 1125, Tw.vv (fun i j => c i j + sn s * c j i) i * ze (Tw.bt fun i j => ((T + sn s • T.flip) (gg i)) (gg j)) i - quad 1125 BB (Tw.vv fun i j => c i j + sn s * c j i) = Q2 fun i j p q => (c i j + sn s * c j i) * (c p q + sn s * c q p)
    have b := ch_le p H F hp hs (c:=fun i j => c i j+sn s*c j i) fun i j => by unfold sn; /-> i j : ℕ  ⊢ c i j + (if s = 0 then 1 else -1) * c j i = (if s = 0 then 1 else -1) * (c j i + (if s = 0 then 1 else -1) * c i j) -/ split_ifs <;> ring
    --> b : ⟪ch p s (Tw.vv fun i j => c i j + sn s * c j i), ch p s (Tw.vv fun i j => c i j + sn s * c j i)⟫ ≤ 2 * quad 1125 BB (Tw.vv fun i j => c i j + sn s * c j i)
    use vv fun i j => c i j+sn s*c j i
    --> ⊢ … ≤ 2 * ⟪ch p s (Tw.vv fun i j => c i j + sn s * c j i), w⟫ - ⟪ch p s (Tw.vv fun i j => c i j + sn s * c j i), ch p s (Tw.vv fun i j => c i j + sn s * c j i)⟫ / 2
    rw [ch_in,← a]; simp only [inner_add_left,real_inner_smul_left,hw,LinearMap.add_apply,LinearMap.smul_apply,LinearMap.flip_apply,smul_eq_mul]; /-> ⊢ 2 * ∑ i ∈ range 1125, Tw.vv (fun i j => c i j + sn s * c j i) i * ze (Tw.bt fun i j => (T (gg i)) (gg j) + sn s * (T (gg j)) (gg i)) i - quad 1125 BB … ≤ 2 * ∑ x ∈ range 1125, Tw.vv (fun i j => c i j + sn s * c j i) x * ze (Tw.bt fun i j => (T (gg i)) (gg j) + sn s * (T (gg j)) (gg i)) x - … -/ linarith only [b]
  obtain ⟨x,a⟩ := k 0 (by omega); obtain ⟨y,b⟩ := k 1 (by omega)
  --> x : ℕ → ℝ
  --> a : (Q2 fun i j p q => (c i j + sn 0 * c j i) * (c p q + sn 0 * c q p)) ≤ 2 * ⟪ch p 0 x, w⟫ - ⟪ch p 0 x, ch p 0 x⟫ / 2
  --> y : ℕ → ℝ
  --> b : (Q2 fun i j p q => (c i j + sn 1 * c j i) * (c p q + sn 1 * c q p)) ≤ 2 * ⟪ch p 1 y, w⟫ - ⟪ch p 1 y, ch p 1 y⟫ / 2
  have o : ⟪ch p 0 x,ch p 1 y⟫=0 := ch_0 _ _ _ _ fun i j => by
    --> i j : ℕ  ⊢ ⟪p i j + sn 0 • p j i, ch p 1 y⟫ = 0
    rw [real_inner_comm]; refine ch_0 _ _ _ _ fun k l => ?_
    --> k l : ℕ  ⊢ ⟪p k l + sn 1 • p l k, p i j + sn 0 • p j i⟫ = 0
    simp only [inner_add_left,inner_add_right,real_inner_smul_left,real_inner_smul_right,hp,RI_sw k _ l]; /-> ⊢ RI k i l j + sn 1 * RI k j l i + (sn 0 * RI k j l i + sn 0 * (sn 1 * RI k i l j)) = 0 -/ norm_num [sn]
  have n := real_inner_self_nonneg (x:=ch p 0 x+ch p 1 y-(2:ℝ)•w)
  --> n : 0 ≤ ⟪ch p 0 x + ch p 1 y - 2 • w, ch p 0 x + ch p 1 y - 2 • w⟫
  rw [real_inner_sub_sub_self,real_inner_add_add_self] at n
  --> n : 0 ≤ ⟪ch p 0 x, ch p 0 x⟫ + 2 * ⟪ch p 0 x, ch p 1 y⟫ + ⟪ch p 1 y, ch p 1 y⟫ - 2 * ⟪ch p 0 x + ch p 1 y, 2 • w⟫ + ⟪2 • w, 2 • w⟫
  simp only [inner_add_left,real_inner_smul_left,real_inner_smul_right] at n
  --> n : 0 ≤ … - 2 * (2 * ⟪ch p 0 x, w⟫ + 2 * ⟪ch p 1 y, w⟫) + 2 * (2 * ⟪w, w⟫)
  suffices (Q2 fun i j p q => (c i j+sn 0*c j i)*(c p q+sn 0*c q p))+(Q2 fun i j p q => (c i j+sn 1*c j i)*(c p q+sn 1*c q p))=2*((Q2 fun i j p q => c i j*c p q)+(Q2 fun i j p q => c j i*c q p)) by linarith only [a,b,o,n,ww,this]
  have this (G K) : Q2 G+Q2 K=Q2 fun i j p q => G i j p q+K i j p q := by simp only [Q2,tr,mul_add,sum_add_distrib]; ring
  rw [two_mul]; simp only [this]; congr 1; ext; norm_num [sn]; /-> x✝³ x✝² x✝¹ x✝ : ℕ  ⊢ (c x✝³ x✝² + c x✝² x✝³) * (c x✝¹ x✝ + c x✝ x✝¹) + (c x✝³ x✝² + -c x✝² x✝³) * (c x✝¹ x✝ + -c x✝ x✝¹) = c x✝³ x✝² * c x✝¹ x✝ + c x✝² x✝³ * c x✝ x✝¹ + (c x✝³ x✝² * c x✝¹ x✝ + c x✝² x✝³ * c x✝ x✝¹) -/ ring
end
end W
end

-- Module N5
def N5.Facts : Prop :=
  (∀ «e» : ℕ, «e» < (2 : ℕ) → (Numerics.psd (1745 : ℕ) fun «p» «q» : ℕ => (((Numerics.«HP» «p» «q») - (if ((«p» < (823 : ℕ)) ∧ («q» < (823 : ℕ))) then (Numerics.«HC» «e» «p» «q») else (0 : ℝ))) - (if («p» = «q») then (if («p» < (823 : ℕ)) then (0 : ℝ) else (Numerics.«E1» … (the rest restates the numerics in Lean)
section

end

-- Module Back
section
namespace W.Bk
open Finset Numerics QM
set_option maxHeartbeats 100000
attribute [local irreducible] Finset.sum Finset.range
open scoped RealInnerProductSpace
noncomputable section
variable {cnt : ℕ → ℕ} (m : SpinOrbitals (·%2) cnt)
def R (c : ℕ) : ℕ → Module.End ℝ Fock
  | 0 => 1
  | n+1 => R c n*(if bt c n=1 then m.a n else m.a n*m.c n)
theorem Rs (c n u) : R m c (n+1) u = if bt c n=1 then R m c n (m.a n u) else R m c n (m.a n (m.c n u)) := by
  rw [R]; /-> ⊢ (R m c n * if bt c n = 1 then m.a n else m.a n * m.c n) u = … -/ split_ifs <;> rfl
theorem Rz (c u) : R m c 0 u = u := rfl
theorem Rcg {c d n} (h : ∀ y<n, bt c y=bt d y) : R m c n=R m d n := by
  induction n with
  --> h : ∀ y < 0, bt c y = bt d y  ⊢ R m c 0 = R m d 0
  | zero => rfl
  --> ih : (∀ y < n, bt c y = bt d y) → R m c n = R m d n;  h : ∀ y < n + 1, bt c y = bt d y
  --> ⊢ R m c (n + 1) = R m d (n + 1)
  | succ n ih => rw [R,R,ih fun y a => h y (by omega),h n (by omega)]
attribute [irreducible] R
theorem nz0 {u : Fock} (h : u = -u) : u=0 := by
  have : u=(1/2:ℝ)•(u- -u) := by module
  rw [← h] at this; simpa using this
theorem aa0 (x u) : m.a x (m.a x u)=0 := nz0 (m.aa ..)
theorem cc0 (x u) : m.c x (m.c x u)=0 := nz0 (m.cc ..)
theorem ac' {x y} (h : x≠y) (u) : m.a x (m.c y u) = -m.c y (m.a x u) := by simp [m.ac,SpinOrbitals.δ,h]
theorem full (H : N5.Facts) (u w) : ⟪u,w⟫ = Σ[c<1024] ⟪R m c 10 u,R m c 10 w⟫ := by
  suffices ∀ n ≤ 10, ∀ u w, ⟪u,w⟫ = Σ[c<2^n] ⟪R m c n u,R m c n w⟫ from this 10 le_rfl u w
  intro n; induction n with
  --> ⊢ 0 ≤ 10 → ∀ (u w : Fock), ⟪u, w⟫ = ∑ c ∈ range (2 ^ 0), ⟪(R m c 0) u, (R m c 0) w⟫
  | zero => simp [Rz]
  | succ n ih =>
    --> n : ℕ;  ih : n ≤ 10 → ∀ (u w : Fock), ⟪u, w⟫ = ∑ c ∈ range (2 ^ n), ⟪(R m c n) u, (R m c n) w⟫
    --> ⊢ n + 1 ≤ 10 → ∀ (u w : Fock), ⟪u, w⟫ = ∑ c ∈ range (2 ^ (n + 1)), ⟪(R m c (n + 1)) u, (R m c (n + 1)) w⟫
    intro hn u w
    --> hn : n + 1 ≤ 10
    have e : ⟪u,w⟫=⟪m.a n (m.c n u),m.a n (m.c n w)⟫+⟪m.a n u,m.a n w⟫ := by
      have : ⟪m.c n (m.c n u),m.c n (m.c n w)⟫=0 := by simp [cc0]
      simp [m.inner_c,SpinOrbitals.δ] at this; /-> this : ⟪u, w⟫ - ⟪(m.a n) u, (m.a n) w⟫ - ⟪(m.a n) ((m.c n) u), (m.a n) ((m.c n) w)⟫ = 0 -/ linarith
    rw [e,ih (by omega),ih (by omega) (m.a n u),pow_succ,mul_two,sum_range_add,← sum_add_distrib,← sum_add_distrib]
    --> ⊢ ∑ x ∈ range (2 ^ n), (⟪(R m x n) ((m.a n) ((m.c n) u)), (R m x n) ((m.a n) ((m.c n) w))⟫ + ⟪(R m x n) ((m.a n) u), (R m x n) ((m.a n) w)⟫) = ∑ x ∈ range (2 ^ n), (⟪(R m x (n + 1)) u, (R m x (n + 1)) w⟫ + ⟪(R m (2 ^ n + x) (n + 1)) u, (R m (2 ^ n + x) (n + 1)) w⟫)
    sc c hc
    --> c : ℕ;  hc : c < 2 ^ n
    --> ⊢ ⟪(R m c n) ((m.a n) ((m.c n) u)), (R m c n) ((m.a n) ((m.c n) w))⟫ + ⟪(R m c n) ((m.a n) u), (R m c n) ((m.a n) w)⟫ = ⟪(R m c (n + 1)) u, (R m c (n + 1)) w⟫ + ⟪(R m (2 ^ n + c) (n + 1)) u, (R m (2 ^ n + c) (n + 1)) w⟫
    obtain ⟨a,b,d⟩ := H.2.2.2.1 n hn c hc
    --> a : bt c n = 0;  b : bt (2 ^ n + c) n = 1;  d : ∀ y < n, bt (2 ^ n + c) y = bt c y
    simp [Rs,a,b,Rcg m d]
theorem pass (H : N5.Facts) {c x} (hc : c<1024) (hx : x<10) (b : Module.End ℝ Fock) (k : ℝ)
    (h1 : ∀ n, x<n → ∀ u, m.a n (b u) = -b (m.a n u)) (h2 : ∀ n, x<n → ∀ u, m.c n (b u) = -b (m.c n u))
    (h3 : ∀ u, if bt c x=1 then m.a x (b u)=k•m.a x (m.c x u) else m.a x (m.c x (b u))=k•m.a x u) (u) :
    R m c 10 (b u)=(k*sg c x)•R m (fl c x) 10 u := by
  have f := (H.2.2.1 c hc x hx).2
  --> f : ∀ y < 10, bt (fl c x) y = if y = x then 1 - bt c x else bt c y
  suffices ∀ n, x+1 ≤ n → n ≤ 10 → ∀ u, R m c n (b u)=(k*∏ y ∈ range n, if x<y ∧ bt c y=1 then -1 else 1)•R m (fl c x) n u from this 10 hx le_rfl u
  intro n hn; induction n,hn using Nat.le_induction with
  | base =>
    --> n : ℕ
    --> ⊢ x + 1 ≤ 10 → ∀ (u : Fock), (R m c (x + 1)) (b u) = (k * ∏ y ∈ range (x + 1), …) • (R m (fl c x) (x + 1)) u
    intro _ u
    --> a✝ : x + 1 ≤ 10
    rw [prod_eq_one fun y h => if_neg (by rw [mem_range] at h; omega),Rs,Rs,f x hx,Rcg m (c:=fl c x) (d:=c) fun y h => by rw [f y (by omega),if_neg h.ne]]
    --> ⊢ (if bt c x = 1 then (R m c x) ((m.a x) (b u)) else (R m c x) ((m.a x) ((m.c x) (b u)))) = (k * 1) • if (if x = x then 1 - bt c x else bt c x) = 1 then (R m c x) ((m.a x) u) else (R m c x) ((m.a x) ((m.c x) u))
    have := h3 u
    --> this : if bt c x = 1 then (m.a x) (b u) = k • (m.a x) ((m.c x) u) else (m.a x) ((m.c x) (b u)) = k • (m.a x) u
    rcases (by unfold bt; omega : bt c x=0 ∨ bt c x=1) with h|h <;> simp [h] at this <;> simp [h,this]
  | succ n a ih =>
    --> n : ℕ;  a : x + 1 ≤ n
    --> ih : n ≤ 10 → ∀ (u : Fock), (R m c n) (b u) = (k * ∏ y ∈ range n, if x < y ∧ bt c y = 1 then -1 else 1) • (R m (fl c x) n) u
    --> ⊢ n + 1 ≤ 10 → ∀ (u : Fock), (R m c (n + 1)) (b u) = (k * ∏ y ∈ range (n + 1), …) • (R m (fl c x) (n + 1)) u
    intro hn u
    --> hn : n + 1 ≤ 10
    have a : x<n := a
    rw [Rs,Rs,f n hn,if_neg a.ne',prod_range_succ]
    --> ⊢ (if bt c n = 1 then (R m c n) ((m.a n) (b u)) else (R m c n) ((m.a n) ((m.c n) (b u)))) = (k * ((∏ x_1 ∈ range n, if x < x_1 ∧ bt c x_1 = 1 then -1 else 1) * if x < n ∧ bt c n = 1 then -1 else 1)) • if bt c n = 1 then (R m (fl c x) n) ((m.a n) u) else (R m (fl c x) n) ((m.a n) ((m.c n) u))
    by_cases h : bt c n=1 <;> simp [h,a,h1 n a,h2 n a,ih (by omega)]
theorem Ra (H : N5.Facts) {c x} (hc : c<1024) (hx : x<10) (u) : R m c 10 (m.a x u)=ca c x•R m (fl c x) 10 u := by
  rw [pass m H hc hx _ (if bt c x=1 then 0 else 1) (fun n _ u => m.aa ..) (fun n h u => by simp [ac' m h.ne])]
  --> ⊢ ((if bt c x = 1 then 0 else 1) * sg c x) • (R m (fl c x) 10) u = ca c x • (R m (fl c x) 10) u
  · simp [ca]
  --> ⊢ ∀ (u : Fock), if bt c x = 1 then (m.a x) ((m.a x) u) = (if bt c x = 1 then 0 else 1) • (m.a x) ((m.c x) u) else (m.a x) ((m.c x) ((m.a x) u)) = (if bt c x = 1 then 0 else 1) • (m.a x) u
  · intro u; split_ifs <;> simp [m.ac,aa0,SpinOrbitals.δ]
theorem Rc (H : N5.Facts) {c x} (hc : c<1024) (hx : x<10) (u) : R m c 10 (m.c x u)=cc c x•R m (fl c x) 10 u := by
  rw [pass m H hc hx _ (if bt c x=1 then 1 else 0) (fun n h u => ac' m h.ne' u) (fun n _ u => m.cc ..)]
  --> ⊢ ((if bt c x = 1 then 1 else 0) * sg c x) • (R m (fl c x) 10) u = cc c x • (R m (fl c x) 10) u
  · simp [cc]
  --> ⊢ ∀ (u : Fock), if bt c x = 1 then (m.a x) ((m.c x) u) = (if bt c x = 1 then 1 else 0) • (m.a x) ((m.c x) u) else (m.a x) ((m.c x) ((m.c x) u)) = (if bt c x = 1 then 1 else 0) • (m.a x) u
  · intro u; split_ifs <;> simp [cc0]
theorem Rout (c n) : ∃ e : ℝ, e^2=1 ∧ ∀ x, n ≤ x → ∀ u, R m c n (m.a x u)=e•m.a x (R m c n u) := by
  induction n with
  --> ⊢ ∃ e, e ^ 2 = 1 ∧ ∀ (x : ℕ), 0 ≤ x → ∀ (u : Fock), (R m c 0) ((m.a x) u) = e • (m.a x) ((R m c 0) u)
  | zero => exact ⟨1,by simp [Rz]⟩
  | succ n ih =>
    --> ih : ∃ e, e ^ 2 = 1 ∧ ∀ (x : ℕ), n ≤ x → ∀ (u : Fock), (R m c n) ((m.a x) u) = e • (m.a x) ((R m c n) u)
    --> ⊢ ∃ e, e ^ 2 = 1 ∧ ∀ (x : ℕ), n + 1 ≤ x → ∀ (u : Fock), (R m c (n + 1)) ((m.a x) u) = e • (m.a x) ((R m c (n + 1)) u)
    obtain ⟨e,a,b⟩ := ih
    --> e : ℝ;  a : e ^ 2 = 1
    --> b : ∀ (x : ℕ), n ≤ x → ∀ (u : Fock), (R m c n) ((m.a x) u) = e • (m.a x) ((R m c n) u)
    refine ⟨if bt c n=1 then -e else e,by simp [a],fun x h u => ?_⟩
    --> x : ℕ;  h : n + 1 ≤ x;  u : Fock
    --> ⊢ (R m c (n + 1)) ((m.a x) u) = (if bt c n = 1 then -e else e) • (m.a x) ((R m c (n + 1)) u)
    have : m.c n (m.a x u) = -m.a x (m.c n u) := by simp [ac' m (by omega : x≠n)]
    simp only [Rs]; /-> ⊢ (if bt c n = 1 then (R m c n) ((m.a n) ((m.a x) u)) else (R m c n) ((m.a n) ((m.c n) ((m.a x) u)))) = (if bt c n = 1 then -e else e) • (m.a x) (if bt c n = 1 then (R m c n) ((m.a n) u) else (R m c n) ((m.a n) ((m.c n) u))) -/ split_ifs <;> simp [this,m.aa n x,b x (by omega)]
def P (c : ℕ) := R m c 10 m.Ψ
theorem Rtot (c s n) : ∀ u (k : ℝ), m.total s u=k•u → m.total s (R m c n u)=(k-Σ[x<n] if bt c x=1 ∧ x%2=s then 1 else 0)•R m c n u := by
  induction n with
  --> ⊢ ∀ (u : Fock) (k : ℝ), (m.total s) u = k • u → (m.total s) ((R m c 0) u) = (k - ∑ x ∈ range 0, …) • (R m c 0) u
  | zero => simp [Rz]
  | succ n ih =>
    --> ih : ∀ (u : Fock) (k : ℝ), (m.total s) u = k • u → (m.total s) ((R m c n) u) = (k - ∑ x ∈ range n, if bt c x = 1 ∧ x % 2 = s then 1 else 0) • (R m c n) u
    --> ⊢ ∀ (u : Fock) (k : ℝ), (m.total s) u = k • u → (m.total s) ((R m c (n + 1)) u) = (k - ∑ x ∈ range (n + 1), …) • (R m c (n + 1)) u
    intro u k h
    --> u : Fock;  k : ℝ;  h : (m.total s) u = k • u
    rw [Rs,sum_range_succ_comm,← sub_sub]
    --> ⊢ (m.total s) (if bt c n = 1 then (R m c n) ((m.a n) u) else (R m c n) ((m.a n) ((m.c n) u))) = ((k - if bt c n = 1 ∧ n % 2 = s then 1 else 0) - ∑ x ∈ range n, …) • if bt c n = 1 then (R m c n) ((m.a n) u) else (R m c n) ((m.a n) ((m.c n) u))
    by_cases b : bt c n=1 <;> simp only [b,if_true,if_false,true_and,false_and] <;> apply ih <;>
      simp only [m.total_a,m.total_c,h,map_smul,map_add,SpinOrbitals.δ] <;> module
def B (s p : ℕ) := m.a (2*p+s) m.Ψ
def A (c s p : ℕ) := R m c 10 (B m s p)
theorem num (c) {s} (hs : s<2) (n) : Σ[p<n] ⟪A m c s (5+p),A m c s (5+p)⟫ ≤ (cnt s-ns c s:ℝ)*⟪P m c,P m c⟫ := by
  have h := m.le_total s ((range n).image fun p => 2*(5+p)+s) (P m c) (by simp; /-> ⊢ ∀ a < n, s ≤ 1 -/ omega)
  --> h : ∑ p ∈ image (fun p => 2 * (5 + p) + s) (range n), ⟪(m.a p) (P m c), (m.a p) (P m c)⟫ ≤ ⟪P m c, (m.total s) (P m c)⟫
  obtain ⟨e,a,b⟩ := Rout m c 10
  --> e : ℝ;  a : e ^ 2 = 1
  --> b : ∀ (x : ℕ), 10 ≤ x → ∀ (u : Fock), (R m c 10) ((m.a x) u) = e • (m.a x) ((R m c 10) u)
  rw [sum_image (by intro _ _ _ _ h; simpa using h),P,Rtot m c s 10 _ _ (m.total_Ψ s),inner_smul_right] at h
  --> h : ∑ x ∈ range n, ⟪(m.a (2 * (5 + x) + s)) ((R m c 10) m.Ψ), (m.a (2 * (5 + x) + s)) ((R m c 10) m.Ψ)⟫ ≤ (↑(cnt s) - ∑ x ∈ range 10, if bt c x = 1 ∧ x % 2 = s then 1 else 0) * ⟪(R m c 10) m.Ψ, (R m c 10) m.Ψ⟫
  refine le_trans (le_of_eq ?_) (h.trans (le_of_eq ?_))
  --> ⊢ … = ∑ x ∈ range n, ⟪(m.a (2 * (5 + x) + s)) ((R m c 10) m.Ψ), (m.a (2 * (5 + x) + s)) ((R m c 10) m.Ψ)⟫
  · sc p hp; /-> p : ℕ;  hp : p < n  ⊢ ⟪A m c s (5 + p), A m c s (5 + p)⟫ = ⟪(m.a (2 * (5 + p) + s)) ((R m c 10) m.Ψ), (m.a (2 * (5 + p) + s)) ((R m c 10) m.Ψ)⟫ -/ rw [A,B,b _ (by omega),inner_smul_right,real_inner_smul_left,← mul_assoc,← sq,a,one_mul]
  --> ⊢ (↑(cnt s) - ∑ x ∈ range 10, if bt c x = 1 ∧ x % 2 = s then 1 else 0) * ⟪(R m c 10) m.Ψ, (R m c 10) m.Ψ⟫ = …
  · unfold ns P; push_cast; /-> ⊢ … = (↑(cnt s) - ∑ x ∈ range 10, if bt c x = 1 ∧ x % 2 = s then 1 else 0) * ⟪(R m c 10) m.Ψ, (R m c 10) m.Ψ⟫ -/ rfl
theorem inval {z c} (h0 : cnt 0=4+z) (h1 : cnt 1=3-z) (h : ¬vl z c=1) (w) : ⟪P m c,w⟫=0 := by
  obtain ⟨s,a,b⟩ : ∃ s<2, cnt s<ns c s := by
    by_contra! k; /-> k : ∀ s < 2, ns c s ≤ cnt s  ⊢ False -/ exact h (if_pos ⟨h0 ▸ k 0 (by omega),h1 ▸ k 1 (by omega)⟩)
  have k := num m c a 0
  --> k : ∑ p ∈ range 0, ⟪A m c s (5 + p), A m c s (5 + p)⟫ ≤ (↑(cnt s) - ↑(ns c s)) * ⟪P m c, P m c⟫
  rw [sum_range_zero] at k
  --> k : 0 ≤ (↑(cnt s) - ↑(ns c s)) * ⟪P m c, P m c⟫
  have b : (cnt s:ℝ)<ns c s := by exact_mod_cast b
  have e : ⟪P m c,P m c⟫=0 := le_antisymm (by nlinarith) real_inner_self_nonneg
  have := real_inner_mul_inner_self_le (P m c) w
  --> this : ⟪P m c, w⟫ * ⟪P m c, w⟫ ≤ ⟪P m c, P m c⟫ * ⟪w, w⟫
  rw [e] at this; /-> this : ⟪P m c, w⟫ * ⟪P m c, w⟫ ≤ 0 * ⟪w, w⟫ -/ nlinarith
def gr (v : ℕ → Fock) (p q : ℕ) : ℝ := ⟪v p,v q⟫
theorem gr_sum (n) (a : ℕ → ℝ) (v : ℕ → Fock) : ⟪Σ[p<n] a p•v p,Σ[p<n] a p•v p⟫=tr n (fun p q => a p*a q) (gr v) := by
  rw [sum_inner]; sc p h; rw [inner_sum]; sc q h; /-> p : ℕ;  h✝ : p < n;  q : ℕ;  h : q < n  ⊢ ⟪a p • v p, a q • v q⟫ = (fun p q => a p * a q) p q * gr v p q -/ rw [real_inner_smul_left,inner_smul_right,gr,mul_assoc]
theorem dy0 (n t) (b : ℕ → ℝ) (z w : Fock) : 0 ≤ (Σ[q<n] b q^2)*⟪z,z⟫+2*(Σ[q<n] b q*⟪z,m.a (2*q+t) w⟫)+⟪w,w⟫ := by
  have h := real_inner_self_nonneg (x:=(Σ[q<n] b q•m.c (2*q+t) z)+w)
  --> h : 0 ≤ ⟪∑ q ∈ range n, b q • (m.c (2 * q + t)) z + w, ∑ q ∈ range n, b q • (m.c (2 * q + t)) z + w⟫
  have k := real_inner_self_nonneg (x:=Σ[q<n] b q•m.a (2*q+t) z)
  --> k : 0 ≤ ⟪∑ q ∈ range n, b q • (m.a (2 * q + t)) z, ∑ q ∈ range n, b q • (m.a (2 * q + t)) z⟫
  rw [real_inner_add_add_self,gr_sum,sum_inner] at h; rw [gr_sum] at k
  --> h : 0 ≤ tr n (fun p q => b p * b q) (gr fun q => (m.c (2 * q + t)) z) + 2 * ∑ i ∈ range n, ⟪b i • (m.c (2 * i + t)) z, w⟫ + ⟪w, w⟫
  --> k : 0 ≤ tr n (fun p q => b p * b q) (gr fun q => (m.a (2 * q + t)) z)
  simp only [real_inner_smul_left,m.adjoint] at h
  --> h : 0 ≤ … + 2 * ∑ x ∈ range n, b x * ⟪z, (m.a (2 * x + t)) w⟫ + ⟪w, w⟫
  have : tr n (fun p q => b p*b q) (gr fun q => m.c (2*q+t) z)+tr n (fun p q => b p*b q) (gr fun q => m.a (2*q+t) z)=(Σ[q<n] b q^2)*⟪z,z⟫ := by
    simp only [tr,← sum_add_distrib,sum_mul]; sc p hp
    --> p : ℕ;  hp : p < n
    --> ⊢ ∑ x ∈ range n, (b p * b x * gr (fun q => (m.c (2 * q + t)) z) p x + b p * b x * gr (fun q => (m.a (2 * q + t)) z) p x) = b p ^ 2 * ⟪z, z⟫
    simp [gr,m.inner_c,← mul_add,real_inner_comm (m.a (2*p+t) z),SpinOrbitals.δ,hp,sq]
  linarith
def OM (h i j p q : ℕ) : ℝ := (Σ[k<rk i j] gk h i j k*(Al p (ko i j+k)*Al q (ko i j+k)))+if p = q then ep h i j p else 0
def TT (i j p q : ℕ) : ℝ := (Σ[k<rk i j] Al p (ko i j+k)*Be q (ko i j+k))+if q<5 then 0 else Ro i j p q
theorem dye (n t) (b : ℕ → ℝ) (z w : Fock) {e : ℝ} (h : 0<e) : 0 ≤ (Σ[q<n] b q^2)/e*⟪z,z⟫+2*(Σ[q<n] b q*⟪z,m.a (2*q+t) w⟫)+e*⟪w,w⟫ := by
  refine (div_nonneg (dy0 m n t b z (e•w)) h.le).trans (le_of_eq ?_)
  --> ⊢ ((∑ q ∈ range n, b q ^ 2) * ⟪z, z⟫ + 2 * ∑ q ∈ range n, b q * ⟪z, (m.a (2 * q + t)) (e • w)⟫ + ⟪e • w, e • w⟫) / e = …
  simp only [map_smul,inner_smul_right,real_inner_smul_left,mul_left_comm (b _),← mul_sum]; /-> ⊢ ((∑ q ∈ range n, b q ^ 2) * ⟪z, z⟫ + 2 * (e * ∑ i ∈ range n, b i * ⟪z, (m.a (2 * i + t)) w⟫) + e * (e * ⟪w, w⟫)) / e = … -/ field_simp
theorem dyg (n r t z) (v : ℕ → Fock) (α β ρ : ℕ → ℕ → ℝ) (g e : ℕ → ℝ) (hg : ∀ k, 0<g k) (he : ∀ k, 0<e k) :
    0 ≤ ((Σ[k<r] (Σ[q<n] β k q^2)/g k)+Σ[p<n] (Σ[q<n] ρ p q^2)/e p)*⟪z,z⟫+2*tr n (fun p q => (Σ[k<r] α k p*β k q)+ρ p q) (fun p q => ⟪z,m.a (2*q+t) (v p)⟫)+tr n (fun p q => (Σ[k<r] g k*(α k p*α k q))+if p = q then e p else 0) (gr v) := by
  have a (k : ℕ) : 0 ≤ (Σ[q<n] β k q^2)/g k*⟪z,z⟫+2*tr n (fun p q => α k p*β k q) (fun p q => ⟪z,m.a (2*q+t) (v p)⟫)+g k*tr n (fun p q => α k p*α k q) (gr v) := by
    refine (dye m n t (β k) z (Σ[p<n] α k p•v p) (hg k)).trans (le_of_eq ?_)
    --> ⊢ … + 2 * ∑ q ∈ range n, β k q * ⟪z, (m.a (2 * q + t)) (∑ p ∈ range n, α k p • v p)⟫ + g k * ⟪∑ p ∈ range n, α k p • v p, ∑ p ∈ range n, α k p • v p⟫ = ((∑ q ∈ range n, β k q ^ 2) / g k * ⟪z, z⟫ + …) + …
    rw [gr_sum,add_left_inj,add_right_inj,mul_right_inj' two_ne_zero,tr,sum_comm]
    --> ⊢ … = ∑ y ∈ range n, ∑ x ∈ range n, α k x * β k y * ⟪z, (m.a (2 * y + t)) (v x)⟫
    simp only [map_sum,map_smul,inner_sum,inner_smul_right,mul_sum]; scs; /-> x✝ : x✝¹ ∈ range n  ⊢ ∑ i ∈ range n, β k x✝¹ * (α k i * ⟪z, (m.a (2 * x✝¹ + t)) (v i)⟫) = ∑ x ∈ range n, α k x * β k x✝¹ * ⟪z, (m.a (2 * x✝¹ + t)) (v x)⟫ -/ ring
  have a := sum_nonneg (s:=range r) fun k _ => a k
  --> a : 0 ≤ ∑ i ∈ range r, (((∑ q ∈ range n, β i q ^ 2) / g i * ⟪z, z⟫ + 2 * tr n (fun p q => α i p * β i q) …) + g i * tr n (fun p q => α i p * α i q) (gr v))
  have b := sum_nonneg (s:=range n) fun p _ => dye m n t (ρ p) z (v p) (he p)
  --> b : 0 ≤ ∑ i ∈ range n, ((∑ q ∈ range n, ρ i q ^ 2) / e i * ⟪z, z⟫ + 2 * ∑ q ∈ range n, ρ i q * ⟪z, (m.a (2 * q + t)) (v i)⟫ + e i * ⟪v i, v i⟫)
  simp only [sum_add_distrib,← sum_mul,← mul_sum] at a b
  --> a : 0 ≤ ((∑ i ∈ range r, (∑ q ∈ range n, β i q ^ 2) / g i) * ⟪z, z⟫ + 2 * ∑ i ∈ range r, …) + ∑ x ∈ range r, g x * tr n (fun p q => α x p * α x q) (gr v)
  --> b : 0 ≤ (∑ i ∈ range n, (∑ q ∈ range n, ρ i q ^ 2) / e i) * ⟪z, z⟫ + 2 * ∑ i ∈ range n, … + ∑ x ∈ range n, e x * ⟪v x, v x⟫
  simp only [tr_add,tr_sum,tr_diag,tr_mul]; rw [tr.eq_1 n ρ]; simp only [gr]; /-> ⊢ 0 ≤ … + 2 * ((∑ i ∈ range r, tr n (fun p q => α i p * β i q) …) + ∑ p ∈ range n, ∑ q ∈ range n, ρ p q * ⟪z, (m.a (2 * q + t)) (v p)⟫) + (∑ x ∈ range r, g x * tr n (fun p q => α x p * α x q) (gr v) + ∑ p ∈ range n, e p * ⟪v p, v p⟫) -/ linarith
theorem dy1 (h i j t z v) : 0 ≤ cost h i j*⟪z,z⟫+2*tr 823 (TT i j) (fun p q => ⟪z,m.a (2*q+t) (v p)⟫)+tr 823 (OM h i j) (gr v) := by
  unfold cost TT OM Ro2
  exact dyg m 823 (rk i j) t z v (fun k p => Al p (ko i j+k)) (fun k p => Be p (ko i j+k)) (fun p q => if q<5 then 0 else Ro i j p q) (gk h i j) (ep h i j) (fun _ => by unfold gk; split_ifs; exacts [lt_max_of_lt_right (by norm_num), one_pos]) fun _ => lt_max_of_lt_right (by norm_num)
theorem hlp {c e N θ o x D T : ℝ} (a : e^2=1) (hN : 0<N) (hθ : 0<θ) (ho : ¬o=0) (y : 0 ≤ c*(e*N/(θ*o)*(e*N/(θ*o)*x))+2*(e*N/(θ*o)*D)+T) : 0 ≤ c*N/θ*x+2*(o*e*D)+o^2/N*(θ*T) := by
  refine (mul_nonneg y (by positivity : 0 ≤ θ*o^2/N)).trans (le_of_eq ?_)
  --> ⊢ (c * (e * N / (θ * o) * (e * N / (θ * o) * x)) + 2 * (e * N / (θ * o) * D) + T) * (θ * o ^ 2 / N) = …
  field_simp; /-> ⊢ e * N * (c * e * N * x + θ * o * 2 * D) + θ ^ 2 * o ^ 2 * T = N * (c * N * x + e * θ * o * 2 * D) + θ ^ 2 * o ^ 2 * T -/ grind
theorem fll (c x) : fl c x<1024 := Nat.mod_lt _ (by omega)
def Gm (s t i j p q : ℕ) : ℝ := ⟪m.a (2*j+t) (B m s i),m.a (2*q+t) (B m s p)⟫
theorem dy2 (H : N5.Facts) {z s i j} (h0 : cnt 0=4+z) (h1 : cnt 1=3-z) (hs : s<2) (hi : i<5) (hj : j<5) :
    0 ≤ (Σ[c<1024] Σ[t<2] kap z c i j s t*gr (P m) (t2 c i j s t) (t2 c i j s t))+2*(Σ[t<2] tr 823 (TT i j) (Gm m s t i j))+Σ[c<1024] th (cls z c) i j*tr 823 (OM (shp (cls z c)) i j) (gr (A m c s)) := by
  have e (t) : tr 823 (TT i j) (Gm m s t i j)=Σ[c<1024] tr 823 (TT i j) fun p q => ⟪R m c 10 (m.a (2*j+t) (B m s i)),R m c 10 (m.a (2*q+t) (B m s p))⟫ := by
    conv_lhs => unfold tr Gm; enter [2,p,2,q]; rw [full m H,mul_sum]
    --> ⊢ ∑ p ∈ range 823, ∑ q ∈ range 823, ∑ i_1 ∈ range 1024, TT i j p q * ⟪(R m i_1 10) ((m.a (2 * j + t)) (B m s i)), (R m i_1 10) ((m.a (2 * q + t)) (B m s p))⟫ = …
    simp only [out 1024,tr]
  simp only [e,out 1024]; rw [mul_sum,← sum_add_distrib,← sum_add_distrib]
  --> ⊢ 0 ≤ ∑ x ∈ range 1024, ((∑ t ∈ range 2, kap z x i j s t * gr (P m) (t2 x i j s t) (t2 x i j s t) + 2 * ∑ a ∈ range 2, tr 823 (TT i j) fun p q => ⟪(R m x 10) ((m.a (2 * j + a)) (B m s i)), (R m x 10) ((m.a (2 * q + a)) (B m s p))⟫) + th (cls z x) i j * tr 823 (OM (shp (cls z x)) i j) (gr (A m x s)))
  refine sum_nonneg fun c hc => ?_
  --> c : ℕ;  hc : c ∈ range 1024
  --> ⊢ 0 ≤ (∑ t ∈ range 2, kap z c i j s t * gr (P m) (t2 c i j s t) (t2 c i j s t) + 2 * ∑ a ∈ range 2, tr 823 (TT i j) fun p q => ⟪(R m c 10) ((m.a (2 * j + a)) (B m s i)), (R m c 10) ((m.a (2 * q + a)) (B m s p))⟫) + th (cls z c) i j * tr 823 (OM (shp (cls z c)) i j) (gr (A m c s))
  rw [mem_range] at hc
  --> hc : c < 1024
  obtain ⟨e,a,b⟩ := Rout m c 10
  --> e : ℝ;  a : e ^ 2 = 1
  --> b : ∀ (x : ℕ), 10 ≤ x → ∀ (u : Fock), (R m c 10) ((m.a x) u) = e • (m.a x) ((R m c 10) u)
  have o : 0 ≤ tr 823 (OM (shp (cls z c)) i j) (gr (A m c s)) := by simpa [tr] using dy1 m (shp (cls z c)) i j 0 0 (A m c s)
  have θ : 0<th (cls z c) i j := lt_max_of_lt_right (by norm_num)
  set N := (Σ[u<2] co z c i j s u^2)+1e-12 with hN
  have N0 : 0<N := by positivity
  have : Σ[t<2] co z c i j s t^2/N*(th (cls z c) i j*tr 823 (OM (shp (cls z c)) i j) (gr (A m c s))) ≤ th (cls z c) i j*tr 823 (OM (shp (cls z c)) i j) (gr (A m c s)) := by
    rw [← sum_mul,← sum_div]; /-> ⊢ (∑ i_1 ∈ range 2, co z c i j s i_1 ^ 2) / N * … ≤ … -/ exact mul_le_of_le_one_left (by positivity) ((div_le_one N0).2 (by linarith))
  refine le_trans ?_ (add_le_add le_rfl this)
  --> ⊢ 0 ≤ … + ∑ t ∈ range 2, co z c i j s t ^ 2 / N * (th (cls z c) i j * …)
  rw [mul_sum,← sum_add_distrib,← sum_add_distrib]
  --> ⊢ 0 ≤ ∑ x ∈ range 2, ((kap z c i j s x * gr (P m) (t2 c i j s x) (t2 c i j s x) + 2 * tr 823 (TT i j) fun p q => ⟪(R m c 10) ((m.a (2 * j + x)) (B m s i)), (R m c 10) ((m.a (2 * q + x)) (B m s p))⟫) + co z c i j s x ^ 2 / N * …)
  refine sum_nonneg fun t ht => ?_
  --> t : ℕ;  ht : t ∈ range 2
  --> ⊢ 0 ≤ (kap z c i j s t * gr (P m) (t2 c i j s t) (t2 c i j s t) + 2 * tr 823 (TT i j) fun p q => ⟪(R m c 10) ((m.a (2 * j + t)) (B m s i)), (R m c 10) ((m.a (2 * q + t)) (B m s p))⟫) + co z c i j s t ^ 2 / N * …
  rw [mem_range] at ht
  --> ht : t < 2
  set D := tr 823 (TT i j) fun p q => ⟪P m (t2 c i j s t),m.a (2*q+t) (A m c s p)⟫ with hD
  have d : (tr 823 (TT i j) fun p q => ⟪R m c 10 (m.a (2*j+t) (B m s i)),R m c 10 (m.a (2*q+t) (B m s p))⟫)=co z c i j s t*e*D := by
    simp only [hD,tr,mul_sum]; sc p hp; sc q hq
    --> p : ℕ;  hp : p < 823;  q : ℕ;  hq : q < 823
    --> ⊢ TT i j p q * … = co z c i j s t * e * (TT i j p q * ⟪P m (t2 c i j s t), (m.a (2 * q + t)) (A m c s p)⟫)
    by_cases h : q<5
    --> h : q < 5
    · simp [TT,Be,h,h.not_ge]
    --> h : ¬q < 5
    rw [b (2*q+t) (by omega),B,Ra m H hc (by omega),Ra m H (fll ..) (by omega),real_inner_smul_left,real_inner_smul_left,inner_smul_right,← t2,← P,← A,co]
    --> ⊢ TT i j p q * (ca c (2 * j + t) * (ca (fl c (2 * j + t)) (2 * i + s) * (e * …))) = (if vl z (t2 c i j s t) = 1 then ca c (2 * j + t) * ca (fl c (2 * j + t)) (2 * i + s) else 0) * e * (TT i j p q * ⟪P m (t2 c i j s t), (m.a (2 * q + t)) (A m c s p)⟫)
    split_ifs with v
    --> v : vl z (t2 c i j s t) = 1
    --> ⊢ TT i j p q * (ca c (2 * j + t) * (ca (fl c (2 * j + t)) (2 * i + s) * (e * ⟪P m (t2 c i j s t), (m.a (2 * q + t)) (A m c s p)⟫))) = ca c (2 * j + t) * ca (fl c (2 * j + t)) (2 * i + s) * e * (TT i j p q * ⟪P m (t2 c i j s t), (m.a (2 * q + t)) (A m c s p)⟫)
    · ring
    --> v : ¬vl z (t2 c i j s t) = 1
    --> ⊢ TT i j p q * (ca c (2 * j + t) * (ca (fl c (2 * j + t)) (2 * i + s) * (e * ⟪P m (t2 c i j s t), (m.a (2 * q + t)) (A m c s p)⟫))) = 0 * e * (TT i j p q * ⟪P m (t2 c i j s t), (m.a (2 * q + t)) (A m c s p)⟫)
    · simp [inval m h0 h1 v]
  rw [d,kap]; split_ifs with k
  --> k : co z c i j s t = 0  ⊢ 0 ≤ 0 * … + 2 * (co z c i j s t * e * D) + …
  · simp [k]
  --> k : ¬co z c i j s t = 0
  --> ⊢ 0 ≤ cost (shp (cls z c)) i j * (∑ u ∈ range 2, co z c i j s u ^ 2 + 1e-12) / th (cls z c) i j * … + 2 * (co z c i j s t * e * D) + …
  have y := dy1 m (shp (cls z c)) i j t ((e*N/(th (cls z c) i j*co z c i j s t))•P m (t2 c i j s t)) (A m c s)
  --> y : 0 ≤ (cost (shp (cls z c)) i j * ⟪(e * N / (th (cls z c) i j * co z c i j s t)) • P m (t2 c i j s t), (e * N / (th (cls z c) i j * co z c i j s t)) • P m (t2 c i j s t)⟫ + 2 * tr 823 (TT i j) fun p q => ⟪(e * N / (th (cls z c) i j * co z c i j s t)) • P m (t2 c i j s t), (m.a (2 * q + t)) (A m c s p)⟫) + tr 823 (OM (shp (cls z c)) i j) (gr (A m c s))
  have d (l : ℝ) : (tr 823 (TT i j) fun p q => ⟪l•P m (t2 c i j s t),m.a (2*q+t) (A m c s p)⟫)=l*D := by
    simp only [hD,tr,mul_sum,real_inner_smul_left]; scs; /-> x✝² : x✝³ ∈ range 823;  x✝ : x✝¹ ∈ range 823  ⊢ TT i j x✝³ x✝¹ * (l * ⟪P m (t2 c i j s t), (m.a (2 * x✝¹ + t)) (A m c s x✝³)⟫) = l * (TT i j x✝³ x✝¹ * ⟪P m (t2 c i j s t), (m.a (2 * x✝¹ + t)) (A m c s x✝³)⟫) -/ ring
  rw [d,real_inner_smul_left,inner_smul_right] at y
  --> y : 0 ≤ cost (shp (cls z c)) i j * (e * N / (th (cls z c) i j * co z c i j s t) * (e * N / (th (cls z c) i j * co z c i j s t) * ⟪P m (t2 c i j s t), P m (t2 c i j s t)⟫)) + 2 * (e * N / (th (cls z c) i j * co z c i j s t) * D) + …
  rw [gr.eq_1]; /-> ⊢ 0 ≤ … * ⟪P m (t2 c i j s t), P m (t2 c i j s t)⟫ + 2 * (co z c i j s t * e * D) + … -/ exact hlp a N0 θ k y
theorem klass (H : N5.Facts) {y} (hy : y<ncl) (Y v : ℕ → Fock) (h : ∀ p, Y (125+p)=v p) :
    tr 130 (ZZ y) (gr Y)+(Σ[i<5] Σ[j<5] th y i j*tr 823 (OM (shp y) i j) (gr v)) ≤ tr 1745 HP (gr v)+(Σ[l<5] nuv y l*tr 823 (UU l) (gr v))+2*(Σ[r<125] Σ[p<823] src r p*⟪Y r,v p⟫)+mu y*Σ[p<1740] ⟪v (5+p),v (5+p)⟫ := by
  obtain ⟨a,b,c,d⟩ := H.2.1 y hy
  --> a : lv y < 2;  b : 0 ≤ mu y;  c : 0 ≤ mu y + E1 (lv y)
  --> d : psd 948 fun i j => (if i < 125 then 0 else if j < 125 then 2 * src j (i - 125) else ML y (i - 125) (j - 125)) - if i < 130 ∧ j < 130 then ZZ y i j else 0
  have e : 0 ≤ tr _ _ (gr v) := Fock.sum_inner_nonneg (H.1 _ a) v
  --> e : 0 ≤ tr 1745 (fun p q => (HP p q - if p < 823 ∧ q < 823 then HC (lv y) p q else 0) - if p = q then if p < 823 then 0 else E1 (lv y) else 0) (gr v)
  have f : 0 ≤ tr _ _ (gr Y) := Fock.sum_inner_nonneg d Y
  --> f : 0 ≤ tr 948 (fun p q => (if p < 125 then 0 else if q < 125 then 2 * src q (p - 125) else ML y (p - 125) (q - 125)) - if p < 130 ∧ q < 130 then ZZ y p q else 0) (gr Y)
  rw [tr_sub,tr_sub,tr_diag,tr_guard (by omega)] at e
  --> e : 0 ≤ tr 1745 HP (gr v) - tr 823 (HC (lv y)) (gr v) - ∑ p ∈ range 1745, (if p < 823 then 0 else E1 (lv y)) * gr v p p
  rw [tr_sub,tr_guard (by omega)] at f
  --> f : 0 ≤ tr 948 (fun p q => if p < 125 then 0 else …) (gr Y) - tr 130 (ZZ y) (gr Y)
  have g (n k) (S M : ℕ → ℕ → ℝ) (h : ∀ p, Y (n+p)=v p) : tr (n+k) (fun i j => if i<n then 0 else if j<n then 2*S j (i-n) else M (i-n) (j-n)) (gr Y)=2*(Σ[r<n] Σ[p<k] S r p*⟪Y r,v p⟫)+tr k M (gr v) := by
    rw [tr,sum_range_add,sum_eq_zero fun i h => by simp [mem_range.1 h],zero_add,out k,mul_sum,tr,← sum_add_distrib]
    --> ⊢ ∑ x ∈ range k, ∑ q ∈ range (n + k), (if n + x < n then 0 else if q < n then 2 * S q (n + x - n) else M (n + x - n) (q - n)) * gr Y (n + x) q = ∑ x ∈ range k, (2 * ∑ a ∈ range n, S a x * ⟪Y a, v x⟫ + ∑ q ∈ range k, M x q * gr v x q)
    sc p hp; rw [sum_range_add,mul_sum]; /-> p : ℕ;  hp : p < k  ⊢ ∑ x ∈ range n, (if n + p < n then 0 else if x < n then 2 * S x (n + p - n) else M (n + p - n) (x - n)) * gr Y (n + p) x + ∑ x ∈ range k, (if n + p < n then 0 else if n + x < n then 2 * S (n + x) (n + p - n) else M (n + p - n) (n + x - n)) * gr Y (n + p) (n + x) = ∑ i ∈ range n, 2 * (S i p * ⟪Y i, v p⟫) + ∑ q ∈ range k, M p q * gr v p q -/ congr 1 <;> sc r hr <;> simp [hr,gr,h,real_inner_comm,mul_assoc]
  rw [g 125 823 _ _ h] at f
  --> f : 0 ≤ 2 * ∑ r ∈ range 125, ∑ p ∈ range 823, src r p * ⟪Y r, v p⟫ + tr 823 (ML y) (gr v) - tr 130 (ZZ y) (gr Y)
  have k : tr 823 (ML y) (gr v)=tr 823 (fun p q => HC (lv y) p q+(Σ[l<5] nuv y l*UU l p q)-(Σ[i<5] Σ[j<5] th y i j*OM (shp y) i j p q)+if p = q then (if p<5 then 0 else mu y) else 0) (gr v) := by
    unfold ML
    --> ⊢ tr 823 (fun p q => if q < p then 2 * MC y p q else if q = p then MC y p q else 0) (gr v) = …
    refine tr_low (fun p _ q h => ?_) (fun p q => ?_) fun _ _ => real_inner_comm _ _
    --> p : ℕ;  x✝ : p < 823;  q : ℕ;  h : q ≤ p  ⊢ MC y p q = …
    · have o (i j : ℕ) : OM (shp y) i j p q=(if p<513 then Om (shp y) p q i j else 0)+if p = q then ep (shp y) i j p else 0 := by
        rw [OM,add_left_inj,Om,Om0,if_pos h,if_pos h,← sum_add_distrib]; split_ifs with a
        --> a : p < 513
        --> ⊢ ∑ k ∈ range (rk i j), gk (shp y) i j k * (Al p (ko i j + k) * Al q (ko i j + k)) = ∑ x ∈ range (rk i j), (Al p (ko i j + x) * Al q (ko i j + x) + if x < 32 ∧ 0 < shp y then (gk (shp y) i j x - 1) * Al p (ko i j + x) * Al q (ko i j + x) else 0)
        · sc k hk; unfold gk; /-> k : ℕ;  hk : k < rk i j  ⊢ (if k < 32 ∧ 0 < shp y then max (df 44 (32 * (25 * shp y + 5 * i + j) + k)) 1e-20 else 1) * … = Al p (ko i j + k) * Al q (ko i j + k) + if k < 32 ∧ 0 < shp y then ((if k < 32 ∧ 0 < shp y then max (df 44 (32 * (25 * shp y + 5 * i + j) + k)) 1e-20 else 1) - 1) * Al p (ko i j + k) * Al q (ko i j + k) else 0 -/ split_ifs <;> ring
        --> a : ¬p < 513  ⊢ ∑ k ∈ range (rk i j), gk (shp y) i j k * (Al p (ko i j + k) * Al q (ko i j + k)) = 0
        · simp [Al,a]
      simp only [o,MC]; /-> ⊢ ((… - if p < 513 then ∑ i ∈ range 5, ∑ j ∈ range 5, th y i j * Om (shp y) p q i j else 0) + if p = q then (if p < 5 then 0 else mu y) - ∑ i ∈ range 5, ∑ j ∈ range 5, th y i j * ep (shp y) i j p else 0) = HC (lv y) p q + ∑ l ∈ range 5, ↑(nuv y l) * UU l p q - ∑ x ∈ range 5, ∑ x_1 ∈ range 5, th y x x_1 * ((if p < 513 then Om (shp y) p q x x_1 else 0) + if p = q then ep (shp y) x x_1 p else 0) + … -/ split_ifs <;> simp only [mul_add,sum_add_distrib,mul_zero,sum_const_zero] <;> ring
    --> p q : ℕ
    --> ⊢ (… + …) = HC (lv y) q p + ∑ l ∈ range 5, ↑(nuv y l) * UU l q p - ∑ i ∈ range 5, ∑ j ∈ range 5, th y i j * OM (shp y) i j q p + if q = p then if q < 5 then 0 else mu y else 0
    · by_cases b : p = q
      --> b : p = q
      · rw [b]
      --> b : ¬p = q
      · simp only [OM,UU_eq,b,Ne.symm b,if_false,mul_comm (nh _ _ p),mul_comm (Al p _),HC,sym_comm _ p q]
  simp only [k,tr_add,tr_sub,tr_sum,tr_mul,tr_diag] at f
  --> f : 0 ≤ … + (tr 823 (HC (lv y)) (gr v) + ∑ x ∈ range 5, ↑(nuv y x) * tr 823 (UU x) (gr v) - ∑ x ∈ range 5, ∑ x_1 ∈ range 5, th y x x_1 * tr 823 (OM (shp y) x x_1) (gr v) + ∑ p ∈ range 823, (if p < 5 then 0 else mu y) * gr v p p) - tr 130 (ZZ y) (gr Y)
  have l : mu y*Σ[p<1740] ⟪v (5+p),v (5+p)⟫=Σ[p<1745] (if p<5 then 0 else mu y)*gr v p p := by
    rw [sum_range_add _ 5 1740,sum_eq_zero (s:=range 5) fun i h => by simp [mem_range.1 h]]; /-> ⊢ … = 0 + ∑ x ∈ range 1740, (if 5 + x < 5 then 0 else mu y) * gr v (5 + x) (5 + x) -/ simp [mul_sum,gr]
  have : Σ[p<823] (if p<5 then 0 else mu y)*gr v p p ≤ (Σ[p<1745] (if p<823 then 0 else E1 (lv y))*gr v p p)+Σ[p<1745] (if p<5 then 0 else mu y)*gr v p p := by
    rw [← guard (by omega : 823 ≤ 1745),← sum_add_distrib]; sle p hp
    --> p : ℕ;  hp : p < 1745  ⊢ (if p < 823 then … else 0) ≤ … + …
    have : 0 ≤ (mu y+E1 (lv y))*gr v p p := mul_nonneg c real_inner_self_nonneg
    clear e f l; split_ifs <;> linarith
  linarith
def Y (c s r : ℕ) : Fock := if r<125 then Σ[t<2] R m c 10 (m.c (2*(r%5)+t) (m.a (2*(r/5%5)+t) (B m s (r/25)))) else A m c s (r-125)
theorem Yeq (H : N5.Facts) {c s r} (hc : c<1024) (hs : s<2) (hr : r<130) : Y m c s r=Σ[d<1024] (Σ[t<2] if tz c s r t=d then xc c s r t else 0)•P m d := by
  have : Y m c s r=Σ[t<2] xc c s r t•P m (tg c s r t) := by
    unfold Y xc tg; split_ifs with h
    --> h : r < 125
    --> ⊢ ∑ t ∈ range 2, (R m c 10) ((m.c (2 * (r % 5) + t)) ((m.a (2 * (r / 5 % 5) + t)) (B m s (r / 25)))) = ∑ x ∈ range 2, (cc c (2 * (r % 5) + x) * ca (fl c (2 * (r % 5) + x)) (2 * (r / 5 % 5) + x) * ca (fl (fl c (2 * (r % 5) + x)) (2 * (r / 5 % 5) + x)) (2 * (r / 25) + s)) • P m (fl (fl (fl c (2 * (r % 5) + x)) (2 * (r / 5 % 5) + x)) (2 * (r / 25) + s))
    · sc t ht; /-> t : ℕ;  ht : t < 2  ⊢ … = (cc c (2 * (r % 5) + t) * ca (fl c (2 * (r % 5) + t)) (2 * (r / 5 % 5) + t) * ca (fl (fl c (2 * (r % 5) + t)) (2 * (r / 5 % 5) + t)) (2 * (r / 25) + s)) • P m (fl (fl (fl c (2 * (r % 5) + t)) (2 * (r / 5 % 5) + t)) (2 * (r / 25) + s)) -/ rw [B,Rc m H hc (by omega),Ra m H (fll ..) (by omega),Ra m H (fll ..) (by omega),mul_smul,mul_smul,P]
    --> h : ¬r < 125
    --> ⊢ A m c s (r - 125) = ∑ x ∈ range 2, (ca c (2 * (r - 125) + s) / 2) • P m (fl c (2 * (r - 125) + s))
    · rw [A,B,Ra m H hc (by omega),P,sum_const,card_range]; /-> ⊢ ca c (2 * (r - 125) + s) • (R m (fl c (2 * (r - 125) + s)) 10) m.Ψ = 2 • (ca c (2 * (r - 125) + s) / 2) • (R m (fl c (2 * (r - 125) + s)) 10) m.Ψ -/ module
  simp only [this,sum_smul,out 2]; sc t ht
  --> t : ℕ;  ht : t < 2
  --> ⊢ xc c s r t • P m (tg c s r t) = ∑ a ∈ range 1024, (if tz c s r t = a then xc c s r t else 0) • P m a
  have : tg c s r t<1024 := by unfold tg; /-> ⊢ (if r < 125 then fl (fl (fl c (2 * (r % 5) + t)) (2 * (r / 5 % 5) + t)) (2 * (r / 25) + s) else fl c (2 * (r - 125) + s)) < 1024 -/ split_ifs <;> apply fll
  by_cases h : xc c s r t=0 <;> simp [tz,h,this]
theorem stepC (H : N5.Facts) (z) : Σ[s<2] Σ[c<1024] tr 130 (ZZ (cls z c)) (gr (Y m c s))=tr 1024 (FM z) (gr (P m)) := by
  unfold FM; rw [sum_comm,tr_sum]; sc c hc; rw [tr_sum]; sc s hs
  --> c : ℕ;  hc : c < 1024;  s : ℕ;  hs : s < 2
  --> ⊢ … = tr 1024 (fun d e => if hit d c s = 0 ∨ hit e c s = 0 then 0 else ∑ r ∈ range 130, ∑ t ∈ range 2, if tz c s r t = d then xc c s r t * ∑ q ∈ range 130, ∑ u ∈ range 2, if tz c s q u = e then xc c s q u * ZZ (cls z c) r q else 0 else 0) (gr (P m))
  let X (r d) : ℝ := Σ[t<2] if tz c s r t=d then xc c s r t else 0
  have x0 (d) (h : hit d c s=0) (r) (hr : r ∈ range 130) : X r d=0 :=
    sum_eq_zero fun t ht => if_neg (by simpa using sum_eq_zero_iff.1 (sum_eq_zero_iff.1 h r hr) t ht)
  trans tr 1024 (fun d e => Σ[r<130] Σ[q<130] ZZ (cls z c) r q*(X r d*X q e)) (gr (P m))
  --> ⊢ … = tr 1024 (fun d e => ∑ r ∈ range 130, ∑ q ∈ range 130, ZZ (cls z c) r q * (X r d * X q e)) (gr (P m))
  · simp only [tr_sum,tr_mul]; rw [tr]; sc r hr; sc q hq
    --> r : ℕ;  hr : r < 130;  q : ℕ;  hq : q < 130
    --> ⊢ ZZ (cls z c) r q * gr (Y m c s) r q = ZZ (cls z c) r q * tr 1024 (fun p q_1 => X r p * X q q_1) (gr (P m))
    rw [gr,Yeq m H hc hs hr,Yeq m H hc hs hq,sum_inner,tr]; refine congrArg _ ?_; sc d hd; rw [inner_sum]; sc e he
    --> d : ℕ;  hd : d < 1024;  e : ℕ;  he : e < 1024
    --> ⊢ ⟪(∑ t ∈ range 2, if tz c s r t = d then xc c s r t else 0) • P m d, (∑ t ∈ range 2, if tz c s q t = e then xc c s q t else 0) • P m e⟫ = X r d * X q e * gr (P m) d e
    rw [real_inner_smul_left,inner_smul_right,mul_assoc,gr]
  --> ⊢ tr 1024 (fun d e => ∑ r ∈ range 130, ∑ q ∈ range 130, ZZ (cls z c) r q * (X r d * X q e)) (gr (P m)) = …
  refine tr_congr fun d _ e _ => ?_
  --> d : ℕ;  x✝¹ : d < 1024;  e : ℕ;  x✝ : e < 1024
  --> ⊢ ∑ r ∈ range 130, ∑ q ∈ range 130, ZZ (cls z c) r q * (X r d * X q e) = if hit d c s = 0 ∨ hit e c s = 0 then 0 else ∑ r ∈ range 130, ∑ t ∈ range 2, if tz c s r t = d then xc c s r t * ∑ q ∈ range 130, ∑ u ∈ range 2, if tz c s q u = e then xc c s q u * ZZ (cls z c) r q else 0 else 0
  split_ifs with h
  --> h : hit d c s = 0 ∨ hit e c s = 0
  --> ⊢ ∑ r ∈ range 130, ∑ q ∈ range 130, ZZ (cls z c) r q * (X r d * X q e) = 0
  · refine sum_eq_zero fun r hr => sum_eq_zero fun q hq => ?_
    --> r : ℕ;  hr : r ∈ range 130;  q : ℕ;  hq : q ∈ range 130
    rcases h with h|h <;> simp [x0 _ h r hr,x0 _ h q hq]
  --> h : ¬(hit d c s = 0 ∨ hit e c s = 0)
  --> ⊢ ∑ r ∈ range 130, ∑ q ∈ range 130, ZZ (cls z c) r q * (X r d * X q e) = ∑ r ∈ range 130, ∑ t ∈ range 2, if tz c s r t = d then xc c s r t * ∑ q ∈ range 130, ∑ u ∈ range 2, if tz c s q u = e then xc c s q u * ZZ (cls z c) r q else 0 else 0
  · sc r hr
    --> r : ℕ;  hr : r < 130
    --> ⊢ ∑ q ∈ range 130, ZZ (cls z c) r q * (X r d * X q e) = ∑ t ∈ range 2, if tz c s r t = d then xc c s r t * ∑ q ∈ range 130, ∑ u ∈ range 2, if tz c s q u = e then xc c s q u * ZZ (cls z c) r q else 0 else 0
    simp only [← ite_zero_mul,← sum_mul]; rw [mul_sum]; sc q hq; simp only [X]; /-> q : ℕ;  hq : q < 130  ⊢ ZZ (cls z c) r q * ((∑ t ∈ range 2, if tz c s r t = d then xc c s r t else 0) * ∑ t ∈ range 2, if tz c s q t = e then xc c s q t else 0) = (∑ i ∈ range 2, if tz c s r i = d then xc c s r i else 0) * ((∑ i ∈ range 2, if tz c s q i = e then xc c s q i else 0) * ZZ (cls z c) r q) -/ ring
theorem stepB (H : N5.Facts) {z s} (hz : z<2) (h0 : cnt 0=4+z) (h1 : cnt 1=3-z) (hs : s<2) :
    (Σ[c<1024] tr 130 (ZZ (cls z c)) (gr (Y m c s))) ≤ (Σ[c<1024] Σ[i<5] Σ[j<5] Σ[t<2] kap z c i j s t*gr (P m) (t2 c i j s t) (t2 c i j s t))+(Σ[c<1024] mu (cls z c)*((cnt s-ns c s:ℝ)*gr (P m) c c))
    +tr 1745 HP (gr (B m s))+2*(Σ[t<2] Σ[i<5] Σ[j<5] tr 823 (fun p q => TT i j p q+if q<5 then Ro i j p q else 0) (Gm m s t i j))+Σ[t<2] Σ[l<5] tr 823 (UU l) fun p q => Gm m t s l p l q := by
  have cl := H.2.2.2.2.2.1 z hz
  --> cl : ∀ c < 1024, cls z c < ncl ∧ ∀ l < 5, nuv (cls z c) l ≤ bt c (2 * l) + bt c (2 * l + 1)
  have a := sum_le_sum (s:=range 1024) fun c hc => klass H (cl c (mem_range.1 hc)).1 (Y m c s) (A m c s) (by simp [Y])
  --> a : ∑ i ∈ range 1024, (tr 130 (ZZ (cls z i)) (gr (Y m i s)) + ∑ i_1 ∈ range 5, ∑ j ∈ range 5, th (cls z i) i_1 j * tr 823 (OM (shp (cls z i)) i_1 j) (gr (A m i s))) ≤ ∑ i ∈ range 1024, (tr 1745 HP (gr (A m i s)) + ∑ l ∈ range 5, ↑(nuv (cls z i) l) * tr 823 (UU l) (gr (A m i s)) + 2 * ∑ r ∈ range 125, ∑ p ∈ range 823, src r p * ⟪Y m i s r, A m i s p⟫ + mu (cls z i) * ∑ p ∈ range 1740, ⟪A m i s (5 + p), A m i s (5 + p)⟫)
  have b := sum_nonneg (s:=range 5) fun i hi => sum_nonneg (s:=range 5) fun j hj => dy2 m H h0 h1 hs (mem_range.1 hi) (mem_range.1 hj)
  --> b : 0 ≤ ∑ i ∈ range 5, ∑ i_1 ∈ range 5, (∑ c ∈ range 1024, ∑ t ∈ range 2, kap z c i i_1 s t * gr (P m) (t2 c i i_1 s t) (t2 c i i_1 s t) + 2 * ∑ t ∈ range 2, tr 823 (TT i i_1) (Gm m s t i i_1) + ∑ c ∈ range 1024, th (cls z c) i i_1 * tr 823 (OM (shp (cls z c)) i i_1) (gr (A m c s)))
  have c : _ ≤ Σ[c<1024] mu (cls z c)*((cnt s-ns c s:ℝ)*gr (P m) c c) := sum_le_sum (s:=range 1024) fun c hc => mul_le_mul_of_nonneg_left (num m c hs 1740) (H.2.1 _ (cl c (mem_range.1 hc)).1).2.1
  --> c : ∑ i ∈ range 1024, mu (cls z i) * ∑ p ∈ range 1740, ⟪A m i s (5 + p), A m i s (5 + p)⟫ ≤ ∑ c ∈ range 1024, mu (cls z c) * ((↑(cnt s) - ↑(ns c s)) * gr (P m) c c)
  simp only [sum_add_distrib,← mul_sum _ _ (2:ℝ),out 1024] at a b
  --> a : ∑ x ∈ range 1024, tr 130 (ZZ (cls z x)) (gr (Y m x s)) + ∑ x ∈ range 1024, ∑ i ∈ range 5, ∑ j ∈ range 5, th (cls z x) i j * tr 823 (OM (shp (cls z x)) i j) (gr (A m x s)) ≤ ∑ x ∈ range 1024, tr 1745 HP (gr (A m x s)) + ∑ x ∈ range 1024, ∑ l ∈ range 5, ↑(nuv (cls z x) l) * tr 823 (UU l) (gr (A m x s)) + 2 * ∑ i ∈ range 1024, … + ∑ x ∈ range 1024, mu (cls z x) * ∑ p ∈ range 1740, ⟪A m x s (5 + p), A m x s (5 + p)⟫
  --> b : 0 ≤ ∑ i ∈ range 1024, ∑ a ∈ range 5, ∑ a_1 ∈ range 5, ∑ t ∈ range 2, kap z i a a_1 s t * gr (P m) (t2 i a a_1 s t) (t2 i a a_1 s t) + 2 * ∑ i ∈ range 5, ∑ i_1 ∈ range 5, … + ∑ i ∈ range 1024, ∑ a ∈ range 5, ∑ a_1 ∈ range 5, th (cls z i) a a_1 * tr 823 (OM (shp (cls z i)) a a_1) (gr (A m i s))
  have d : tr 1745 HP (gr (B m s))=Σ[c<1024] tr 1745 HP (gr (A m c s)) := by
    conv_lhs => unfold tr gr; enter [2,p,2,q]; rw [full m H,mul_sum]
    --> ⊢ ∑ p ∈ range 1745, ∑ q ∈ range 1745, ∑ i ∈ range 1024, HP p q * ⟪(R m i 10) (B m s p), (R m i 10) (B m s q)⟫ = …
    simp only [out 1024,tr,gr,A]
  have e : Σ[c<1024] Σ[l<5] nuv (cls z c) l*tr 823 (UU l) (gr (A m c s)) ≤ Σ[t<2] Σ[l<5] tr 823 (UU l) fun p q => Gm m t s l p l q := by
    simp only [out 5]; sle l hl
    --> l : ℕ;  hl : l < 5
    --> ⊢ ∑ a ∈ range 1024, ↑(nuv (cls z a) l) * tr 823 (UU l) (gr (A m a s)) ≤ ∑ a ∈ range 2, tr 823 (UU l) fun p q => Gm m a s l p l q
    have (t) (ht : t<2) : (tr 823 (UU l) fun p q => Gm m t s l p l q)=Σ[c<1024] bt c (2*l+t)*tr 823 (UU l) (gr (A m c s)) := by
      simp only [tr,mul_sum,← out 1024]; sc p hp; sc q hq
      --> p : ℕ;  hp : p < 823;  q : ℕ;  hq : q < 823
      --> ⊢ UU l p q * Gm m t s l p l q = ∑ i ∈ range 1024, ↑(bt i (2 * l + t)) * (UU l p q * gr (A m i s) p q)
      rw [Gm,B,m.aa (2*p+s),m.aa (2*q+s),inner_neg_neg,← m.adjoint,full m H,mul_sum]; sc c hc
      --> c : ℕ;  hc : c < 1024
      --> ⊢ UU l p q * ⟪(R m c 10) ((m.c (2 * l + t)) ((m.a (2 * l + t)) ((m.a (2 * p + s)) m.Ψ))), (R m c 10) ((m.a (2 * q + s)) m.Ψ)⟫ = ↑(bt c (2 * l + t)) * (UU l p q * gr (A m c s) p q)
      have hx : 2*l+t<10 := by omega
      rw [Rc m H hc hx,Ra m H (fll ..) hx,smul_smul,H.2.2.2.2.1 c hc _ hx,(H.2.2.1 c hc _ hx).1,real_inner_smul_left,mul_left_comm]; /-> ⊢ ↑(bt c (2 * l + t)) * (UU l p q * ⟪(R m c 10) ((m.a (2 * p + s)) m.Ψ), (R m c 10) ((m.a (2 * q + s)) m.Ψ)⟫) = … -/ simp only [gr,A,B]
    rw [sum_range_succ _ 1,sum_range_one,this 0 (by omega),this 1 (by omega),← sum_add_distrib]; sle c hc
    --> c : ℕ;  hc : c < 1024
    --> ⊢ ↑(nuv (cls z c) l) * tr 823 (UU l) (gr (A m c s)) ≤ ↑(bt c (2 * l + 0)) * tr 823 (UU l) (gr (A m c s)) + ↑(bt c (2 * l + 1)) * tr 823 (UU l) (gr (A m c s))
    rw [← add_mul]; refine mul_le_mul_of_nonneg_right (by exact_mod_cast (cl c hc).2 l hl) ?_
    --> ⊢ 0 ≤ tr 823 (UU l) (gr (A m c s))
    rw [UU_eq]; /-> ⊢ 0 ≤ tr 823 (fun p q => ∑ k ∈ range 1100, nh l k p * nh l k q) (gr (A m c s)) -/ exact Fock.sum_inner_nonneg (psd_gram _ _ _) _
  have f : Σ[c<1024] Σ[r<125] Σ[p<823] src r p*⟪Y m c s r,A m c s p⟫=Σ[i<5] Σ[j<5] Σ[t<2] tr 823 (fun p q => if q<5 then Ro i j p q else 0) (Gm m s t i j) := by
    simp only [← out 1024,tr,ite_mul,zero_mul,guard (by omega : 5 ≤ 823)]
    --> ⊢ ∑ x ∈ range 125, ∑ a ∈ range 823, ∑ i ∈ range 1024, src x a * ⟪Y m i s x, A m i s a⟫ = ∑ x ∈ range 5, ∑ x_1 ∈ range 5, ∑ t ∈ range 2, ∑ x_2 ∈ range 823, ∑ i ∈ range 5, Ro x x_1 x_2 i * Gm m s t x x_1 x_2 i
    rw [sum_mul_range 5 25]; sc i hi; rw [sum_mul_range 5 5]; sc j hj
    --> i : ℕ;  hi : i < 5;  j : ℕ;  hj : j < 5
    --> ⊢ ∑ j_1 ∈ range 5, ∑ a ∈ range 823, ∑ i_1 ∈ range 1024, src (25 * i + (5 * j + j_1)) a * ⟪Y m i_1 s (25 * i + (5 * j + j_1)), A m i_1 s a⟫ = ∑ t ∈ range 2, ∑ x ∈ range 823, ∑ i_1 ∈ range 5, Ro i j x i_1 * Gm m s t i j x i_1
    simp only [out 5]; sc l hl; rw [out 823]; sc p hp
    --> l : ℕ;  hl : l < 5;  p : ℕ;  hp : p < 823
    --> ⊢ ∑ i_1 ∈ range 1024, src (25 * i + (5 * j + l)) p * ⟪Y m i_1 s (25 * i + (5 * j + l)), A m i_1 s p⟫ = ∑ a ∈ range 2, Ro i j p l * Gm m s a i j p l
    conv_rhs => enter [2,t]; rw [Gm,← m.adjoint,full m H,mul_sum]
    --> ⊢ … = ∑ t ∈ range 2, ∑ i_1 ∈ range 1024, Ro i j p l * ⟪(R m i_1 10) ((m.c (2 * l + t)) ((m.a (2 * j + t)) (B m s i))), (R m i_1 10) (B m s p)⟫
    rw [out 1024]; sc c hc
    --> c : ℕ;  hc : c < 1024
    --> ⊢ src (25 * i + (5 * j + l)) p * ⟪Y m c s (25 * i + (5 * j + l)), A m c s p⟫ = ∑ a ∈ range 2, Ro i j p l * ⟪(R m c 10) ((m.c (2 * l + a)) ((m.a (2 * j + a)) (B m s i))), (R m c 10) (B m s p)⟫
    rw [Y,if_pos (by omega),sum_inner,mul_sum,src,show (25*i+(5*j+l))/25=i by omega,show (25*i+(5*j+l))/5%5=j by omega,show (25*i+(5*j+l))%5=l by omega,A]
  simp only [tr_add,sum_add_distrib,out 5 (range 2)] at e ⊢
  --> e : … ≤ ∑ i ∈ range 5, ∑ a ∈ range 2, tr 823 (UU i) fun p q => Gm m a s i p i q
  --> ⊢ … ≤ … + 2 * (∑ x ∈ range 5, ∑ i ∈ range 5, ∑ a ∈ range 2, tr 823 (TT x i) (Gm m s a x i) + ∑ x ∈ range 5, ∑ i ∈ range 5, ∑ a ∈ range 2, tr 823 (fun p q => if q < 5 then Ro x i p q else 0) (Gm m s a x i)) + ∑ i ∈ range 5, ∑ a ∈ range 2, tr 823 (UU i) fun p q => Gm m a s i p i q
  linarith
theorem sw6 (a b n) (f : ℕ → ℕ → ℕ → ℕ → ℕ → ℕ → ℝ) : 2*Σ[s<a] Σ[t<a] Σ[i<b] Σ[j<b] Σ[p<n] Σ[q<n] f s t i j p q=Σ[s<a] Σ[t<a] Σ[i<b] Σ[j<b] Σ[p<n] Σ[q<n] (f s t i j p q+f t s j i q p) := by
  simp only [sum_add_distrib,two_mul,add_right_inj]
  --> ⊢ … = ∑ x ∈ range a, ∑ x_1 ∈ range a, ∑ x_2 ∈ range b, ∑ x_3 ∈ range b, ∑ x_4 ∈ range n, ∑ x_5 ∈ range n, f x_1 x x_3 x_2 x_5 x_4
  iterate 2 (rw [sum_comm]; sc i h; sc j h)
  --> h✝² : i✝ < a;  h✝¹ : j✝ < a;  i : ℕ;  h✝ : i < b;  j : ℕ;  h : j < b
  --> ⊢ ∑ p ∈ range n, ∑ q ∈ range n, f j✝ i✝ j i p q = ∑ x ∈ range n, ∑ x_1 ∈ range n, f j✝ i✝ j i x_1 x
  rw [sum_comm]
theorem mn0 (H : N5.Facts) {z} (hz : z<2) (h0 : cnt 0=4+z) (h1 : cnt 1=3-z) :
    EB z ≤ (Σ[s<2] tr 1745 HP (gr (B m s)))+Σ[s<2] Σ[t<2] Q2 (Gm m s t) := by
  have a := sum_le_sum (s:=range 2) fun s hs => stepB m H hz h0 h1 (mem_range.1 hs)
  simp only [Q2,sum_add_distrib,← mul_sum _ _ (2:ℝ),stepC m H] at a ⊢
  --> ⊢ EB z ≤ … + (2 * ∑ i ∈ range 2, ∑ i_1 ∈ range 2, ∑ i_2 ∈ range 5, ∑ j ∈ range 5, tr 823 (xi (5 * i_2 + j)) (Gm m i i_1 i_2 j) + ∑ x ∈ range 2, ∑ x_1 ∈ range 2, ∑ l ∈ range 5, tr 823 (UU l) fun p q => Gm m x x_1 l p l q)
  have b : 2*(Σ[s<2] Σ[t<2] Σ[i<5] Σ[j<5] tr 823 (fun p q => TT i j p q+if q<5 then Ro i j p q else 0) (Gm m s t i j))=2*Σ[s<2] Σ[t<2] Σ[i<5] Σ[j<5] tr 823 (xi (5*i+j)) (Gm m s t i j) := by
    have (i j p q : ℕ) : (TT i j p q+if q<5 then Ro i j p q else 0)=AB i j p q+Ro i j p q := by
      have : AB i j p q=ABt i j p q := by by_cases a : p<513 <;> by_cases b : q<513 <;> simp [AB,ABt,Al,Be,a,b]
      rw [this,TT,ABt]; /-> ⊢ ((∑ k ∈ range (rk i j), Al p (ko i j + k) * Be q (ko i j + k) + if q < 5 then 0 else Ro i j p q) + if q < 5 then Ro i j p q else 0) = ∑ k ∈ range (rk i j), Al p (ko i j + k) * Be q (ko i j + k) + Ro i j p q -/ split_ifs <;> ring
    simp only [this,tr]; rw [sw6,sw6]; sc s h; sc t h; sc i h; sc j h; sc p h; sc q h
    --> s : ℕ;  h✝⁴ : s < 2;  t : ℕ;  h✝³ : t < 2;  i : ℕ;  h✝² : i < 5;  j : ℕ;  h✝¹ : j < 5;  p : ℕ
    --> h✝ : p < 823;  q : ℕ;  h : q < 823
    --> ⊢ (AB i j p q + Ro i j p q) * Gm m s t i j p q + (AB j i q p + Ro j i q p) * Gm m t s j i q p = xi (5 * i + j) p q * Gm m s t i j p q + xi (5 * j + i) q p * Gm m t s j i q p
    have : Gm m t s j i q p=Gm m s t i j p q := by simp only [Gm,B]; /-> ⊢ ⟪(m.a (2 * i + s)) ((m.a (2 * j + t)) m.Ψ), (m.a (2 * p + s)) ((m.a (2 * q + t)) m.Ψ)⟫ = ⟪(m.a (2 * j + t)) ((m.a (2 * i + s)) m.Ψ), (m.a (2 * q + t)) ((m.a (2 * p + s)) m.Ψ)⟫ -/ rw [m.aa (2*i+s),m.aa (2*p+s),inner_neg_neg]
    simp only [this,Ro,wt,one0,show (0.5:ℝ)=1/2 by norm_num]; /-> ⊢ (AB i j p q + (if p < 5 then if q < 5 then 1 / 2 else 0 else if q < 5 then 1 else 1 / 2) * (xi (5 * i + j) p q + xi (5 * j + i) q p - AB i j p q - AB j i q p)) * Gm m s t i j p q + (AB j i q p + (if q < 5 then if p < 5 then 1 / 2 else 0 else if p < 5 then 1 else 1 / 2) * (xi (5 * j + i) q p + xi (5 * i + j) p q - AB j i q p - AB i j p q)) * Gm m s t i j p q = … + xi (5 * j + i) q p * Gm m s t i j p q -/ split_ifs <;> ring
  have c := out 2 (range 2) fun s t => Σ[l<5] tr 823 (UU l) fun p q => Gm m t s l p l q
  --> c : (∑ a ∈ range 2, ∑ i ∈ range 2, ∑ l ∈ range 5, tr 823 (UU l) fun p q => Gm m i a l p l q) = ∑ i ∈ range 2, ∑ a ∈ range 2, ∑ l ∈ range 5, tr 823 (UU l) fun p q => Gm m i a l p l q
  have d : 0 ≤ tr 1024 (fun d e => FM z d e-if d=e then FD z d+EB z else 0) (gr (P m)) := by
    refine (Fock.sum_inner_nonneg (H.2.2.2.2.2.2.1 z hz) (P m)).trans (le_of_eq ?_)
    --> ⊢ ∑ i ∈ range 1024, ∑ j ∈ range 1024, FX z i j * ⟪P m i, P m j⟫ = …
    unfold tr gr; sc d h; sc e h
    --> d : ℕ;  h✝ : d < 1024;  e : ℕ;  h : e < 1024
    --> ⊢ FX z d e * ⟪P m d, P m e⟫ = (fun d e => FM z d e - if d = e then FD z d + EB z else 0) d e * ⟪P m d, P m e⟫
    by_cases a : vl z d=1
    --> a : vl z d = 1
    · by_cases b : vl z e=1
      --> b : vl z e = 1
      · rw [FX,if_pos ⟨a,b⟩]
      --> b : ¬vl z e = 1
      · rw [real_inner_comm,inval m h0 h1 b]; /-> ⊢ FX z d e * 0 = (fun d e => FM z d e - if d = e then FD z d + EB z else 0) d e * 0 -/ simp
    --> a : ¬vl z d = 1
    · simp [inval m h0 h1 a]
  have e : Σ[c<1024] gr (P m) c c=1 := by rw [← m.normal,full m H]; /-> ⊢ ∑ c ∈ range 1024, gr (P m) c c = ∑ c ∈ range 1024, ⟪(R m c 10) m.Ψ, (R m c 10) m.Ψ⟫ -/ simp only [gr,P]
  simp only [tr_sub,tr_diag,add_mul,sum_add_distrib,← mul_sum,e,FD] at d
  --> d : 0 ≤ tr 1024 (FM z) (gr (P m)) - (∑ x ∈ range 1024, (∑ c ∈ range 1024, ∑ s ∈ range 2, ∑ i ∈ range 5, ∑ j ∈ range 5, ∑ t ∈ range 2, if t2 c i j s t = x then kap z c i j s t else 0) * gr (P m) x x + ∑ x ∈ range 1024, mu (cls z x) * (7 - ↑(ns x 0) - ↑(ns x 1)) * gr (P m) x x + EB z * 1)
  have f : Σ[d<1024] (Σ[c<1024] Σ[s<2] Σ[i<5] Σ[j<5] Σ[t<2] if t2 c i j s t=d then kap z c i j s t else 0)*gr (P m) d d=Σ[s<2] Σ[c<1024] Σ[i<5] Σ[j<5] Σ[t<2] kap z c i j s t*gr (P m) (t2 c i j s t) (t2 c i j s t) := by
    simp only [sum_mul]; rw [out 1024 (range 2)]
    --> ⊢ ∑ x ∈ range 1024, ∑ x_1 ∈ range 1024, ∑ x_2 ∈ range 2, ∑ x_3 ∈ range 5, ∑ x_4 ∈ range 5, ∑ i ∈ range 2, (if t2 x_1 x_3 x_4 x_2 i = x then kap z x_1 x_3 x_4 x_2 i else 0) * gr (P m) x x = ∑ i ∈ range 1024, ∑ a ∈ range 2, ∑ i_1 ∈ range 5, ∑ j ∈ range 5, ∑ t ∈ range 2, kap z i i_1 j a t * gr (P m) (t2 i i_1 j a t) (t2 i i_1 j a t)
    iterate 5 (rw [sum_comm]; sc i h)
    --> h✝³ : i✝³ < 1024;  h✝² : i✝² < 2;  h✝¹ : i✝¹ < 5;  h✝ : i✝ < 5;  i : ℕ;  h : i < 2
    --> ⊢ ∑ x ∈ range 1024, (if t2 i✝³ i✝¹ i✝ i✝² i = x then kap z i✝³ i✝¹ i✝ i✝² i else 0) * gr (P m) x x = kap z i✝³ i✝¹ i✝ i✝² i * gr (P m) (t2 i✝³ i✝¹ i✝ i✝² i) (t2 i✝³ i✝¹ i✝ i✝² i)
    simp only [ite_mul,zero_mul]; /-> ⊢ (∑ x ∈ range 1024, if t2 i✝³ i✝¹ i✝ i✝² i = x then kap z i✝³ i✝¹ i✝ i✝² i * gr (P m) x x else 0) = … -/ rw [sum_ite_eq,if_pos (mem_range.2 (by unfold t2; /-> ⊢ fl (fl i✝³ (2 * i✝ + i)) (2 * i✝¹ + i✝²) < 1024 -/ exact fll ..))]
  have g : Σ[s<2] Σ[c<1024] mu (cls z c)*((cnt s-ns c s:ℝ)*gr (P m) c c)=Σ[c<1024] mu (cls z c)*(7-ns c 0-ns c 1:ℝ)*gr (P m) c c := by
    have : (7:ℝ)=cnt 0+cnt 1 := by exact_mod_cast (by omega : 7=cnt 0+cnt 1)
    rw [sum_comm]; sc c h; rw [sum_range_succ,sum_range_one,this]; /-> c : ℕ;  h : c < 1024  ⊢ mu (cls z c) * ((↑(cnt 0) - ↑(ns c 0)) * gr (P m) c c) + mu (cls z c) * ((↑(cnt 1) - ↑(ns c 1)) * gr (P m) c c) = mu (cls z c) * (↑(cnt 0) + ↑(cnt 1) - ↑(ns c 0) - ↑(ns c 1)) * gr (P m) c c -/ ring
  linarith
end
end W.Bk
end

-- Module Link
section
namespace W
open Finset Numerics QM MeasureTheory Real
open scoped RealInnerProductSpace
set_option maxHeartbeats 200000
attribute [local irreducible] Finset.sum Finset.range
local macro "sci" : tactic => `(tactic| repeat (with_reducible_and_instances refine Finset.sum_congr rfl fun _ _ => ?_))
noncomputable section
def Lin (Q : (ℕ×ℕ → ℕ×ℕ → ℝ) → ℝ) : Prop := ∃ M : ℕ×ℕ → ℕ×ℕ → ℝ, ∀ G, Q G=∑ a ∈ range 823×ˢrange 823, ∑ b ∈ range 823×ˢrange 823, M a b*G a b
theorem Lin.add {P Q} : Lin P → Lin Q → Lin fun G => P G+Q G := fun ⟨M,a⟩ ⟨N,b⟩ => ⟨fun x y => M x y+N x y,fun G => by simp only [a,b,add_mul,sum_add_distrib]⟩
theorem Lin.mul {P} {c : ℝ} : Lin P → Lin fun G => c*P G := fun ⟨M,a⟩ => ⟨fun x y => c*M x y,fun G => by simp only [a,mul_sum,mul_assoc]⟩
theorem Lin.sum {n} {P : ℕ → _} (h : ∀ i<n, Lin (P i)) : Lin fun G => Σ[i<n] P i G := by
  induction n with
  --> h : ∀ i < 0, Lin (P i)  ⊢ Lin fun G => ∑ i ∈ range 0, P i G
  | zero => exact ⟨0,by simp⟩
  --> k : (∀ i < n, Lin (P i)) → Lin fun G => ∑ i ∈ range n, P i G;  h : ∀ i < n + 1, Lin (P i)
  --> ⊢ Lin fun G => ∑ i ∈ range (n + 1), P i G
  | succ n k => simp only [sum_range_succ]; /-> ⊢ Lin fun G => ∑ i ∈ range n, P i G + P n G -/ exact (k fun i _ => h i (by omega)).add (h n (by omega))
theorem Lin.ev {i j p q} (h : i<823 ∧ j<823 ∧ p<823 ∧ q<823) : Lin fun G => G (i,j) (p,q) :=
  ⟨fun a b => if b=(p,q) then if a=(i,j) then 1 else 0 else 0,fun G => by simp [h]⟩
theorem linQ : Lin fun G => (Q2 fun i j p q => G (i,j) (p,q))+Q2 fun i j p q => G (j,i) (q,p) := by
  unfold Q2 tr
  refine .add ?_ ?_ <;> exact .add (.mul <| .sum fun _ _ => .sum fun _ _ => .sum fun _ _ => .sum fun _ _ => .mul <| .ev (by omega)) (.sum fun _ _ => .sum fun _ _ => .sum fun _ _ => .mul <| .ev (by omega))
theorem Q2c {G K : ℕ → ℕ → ℕ → ℕ → ℝ} (h : ∀ i<823, ∀ j<823, ∀ p<823, ∀ q<823, G i j p q=K i j p q) : Q2 G=Q2 K := by
  unfold Q2; congr 1
  --> ⊢ 2 * ∑ i ∈ range 5, ∑ j ∈ range 5, tr 823 (xi (5 * i + j)) (G i j) = 2 * ∑ i ∈ range 5, ∑ j ∈ range 5, tr 823 (xi (5 * i + j)) (K i j)
  · congr 1; sc i a; sc j b; sc p c; sc q d; /-> i : ℕ;  a : i < 5;  j : ℕ;  b : j < 5;  p : ℕ;  c : p < 823;  q : ℕ;  d : q < 823  ⊢ xi (5 * i + j) p q * G i j p q = xi (5 * i + j) p q * K i j p q -/ rw [h] <;> omega
  --> ⊢ (∑ l ∈ range 5, tr 823 (UU l) fun p q => G l p l q) = ∑ l ∈ range 5, tr 823 (UU l) fun p q => K l p l q
  · sc i a; sc p c; sc q d; dsimp only; /-> i : ℕ;  a : i < 5;  p : ℕ;  c : p < 823;  q : ℕ;  d : q < 823  ⊢ UU i p q * G i p i q = UU i p q * K i p i q -/ rw [h] <;> omega
theorem nuc : nuclei=[(nz 0,vec (np 0)),(nz 1,vec (np 1)),(nz 2,vec (np 2)),(nz 3,vec (np 3))] := by
  simp only [nuclei,List.cons.injEq,Prod.mk.injEq,and_true]
  --> ⊢ (3 = nz 0 ∧ !₂[73e-3, 15e-3, -2.67] = vec (np 0)) ∧ (2 = nz 1 ∧ !₂[-0.251, 0.962, 0.308] = vec (np 1)) ∧ (2 = nz 2 ∧ !₂[0.174, 1.006, 2.377] = vec (np 2)) ∧ 2 = nz 3 ∧ !₂[-33e-3, -1.99, 1.32] = vec (np 3)
  refine ⟨⟨?_,?_⟩,⟨?_,?_⟩,⟨?_,?_⟩,?_,?_⟩ <;> first | (norm_num [nz]; done) | (ext k; fin_cases k <;> norm_num [np,pick])
theorem VV_eq (x) : VV x= -(nuclei.map fun n => n.1/‖x-n.2‖).sum := by rw [nuc,VV,s4]; simp; /-> ⊢ -(nz 3 * ‖x - vec (np 3)‖⁻¹) + (-(nz 2 * ‖x - vec (np 2)‖⁻¹) + (-(nz 1 * ‖x - vec (np 1)‖⁻¹) + -(nz 0 * ‖x - vec (np 0)‖⁻¹))) = -(nz 3 / ‖x - vec (np 3)‖) + -(nz 2 / ‖x - vec (np 2)‖) + -(nz 1 / ‖x - vec (np 1)‖) + -(nz 0 / ‖x - vec (np 0)‖) -/ ring
theorem vnn_eq : nuclearRepulsion nuclei=vnn := by
  have this (a c) : √(nd a c)=‖vec (np c)-vec (np a)‖ := by rw [nd,← vd,sqrt_sq (norm_nonneg _),norm_sub_rev]
  rw [nuc]; simp [vnn,nuclearRepulsion,this,sum_range_succ]; ring
theorem link (H : N3.Facts) (F : N4.Facts) (K : N5.Facts) {e} {E : ℝ} (he : Frame e) (hg : ∀ y, quad 1745 (fun i j => ∫ x, e i x*e j x) y ≤ Σ[i<1745] y i^2)
    (h1 : ∀ u, Test u → E*(∫ x, u x^2)+quad 1745 HP (fun p => ∫ x, e p x*u x) ≤ form₁ VV u u) {z} (hz : z<2) {ψ : Config 7 → ℝ} (t : Test ψ) (P : Pauli (4+z) ψ) (n : ∫ x, ψ x^2=1) :
    EB z+vnn+7*E ≤ (molecule 7 (4+z) nuclei).energy ψ := by
  have up : 4+z ≤ 7 := by omega
  have d (p) {s} (h : s<2) : (2*p+s)/2=p ∧ (2*p+s)%2=s := by omega
  obtain ⟨m,g1,g2⟩ := exists_spinOrbitals (n:=1745*2) (·%2) (f:=fun p => e (p/2)) up P t.rapid n (fun _ _ => he.r _) (by
    --> ⊢ psd (1745 * 2) fun p q => SpinOrbitals.δ p q - SpinOrbitals.δ (p % 2) (q % 2) * ∫ (y : Space), e (p / 2) y * e (q / 2) y
    intro x; show 0 ≤ quad _ _ x
    --> x : ℕ → ℝ  ⊢ 0 ≤ quad (1745 * 2) (fun p q => …) x
    rw [quad_tr,tr_sub,sub_nonneg]
    --> ⊢ (tr (1745 * 2) (fun p q => …) fun p q => x p * x q) ≤ tr (1745 * 2) SpinOrbitals.δ fun p q => x p * x q
    have a := add_le_add (hg fun p => x (2*p+0)) (hg fun p => x (2*p+1))
    --> a : ((quad 1745 (fun i j => ∫ (x : Space), e i x * e j x) fun p => x (2 * p + 0)) + quad 1745 (fun i j => ∫ (x : Space), e i x * e j x) fun p => x (2 * p + 1)) ≤ ∑ i ∈ range 1745, x (2 * i + 0) ^ 2 + ∑ i ∈ range 1745, x (2 * i + 1) ^ 2
    have s2 (f : ℕ → ℝ) : Σ[p<1745*2] f p=(Σ[p<1745] f (2*p+0))+Σ[p<1745] f (2*p+1) := by rw [sum_mul_range,sum_comm,sum_range_succ,sum_range_one]
    rw [← s2 fun p => x p^2] at a; refine le_trans (le_of_eq ?_) (a.trans (le_of_eq ?_))
    --> a : … ≤ ∑ p ∈ range (1745 * 2), x p ^ 2
    --> ⊢ … = (quad 1745 (fun i j => ∫ (x : Space), e i x * e j x) fun p => x (2 * p + 0)) + quad 1745 (fun i j => ∫ (x : Space), e i x * e j x) fun p => x (2 * p + 1)
    · simp only [quad_tr,tr,s2,d _ two_pos,d _ one_lt_two]; simp [SpinOrbitals.δ]
    --> a : … ≤ ∑ p ∈ range (1745 * 2), x p ^ 2
    --> ⊢ ∑ p ∈ range (1745 * 2), x p ^ 2 = tr (1745 * 2) SpinOrbitals.δ fun p q => x p * x q
    · sc p h; simp only [SpinOrbitals.δ,ite_mul,zero_mul,sum_ite_eq,mem_range,h,if_true]; /-> p : ℕ;  h : p < 1745 * 2  ⊢ x p ^ 2 = 1 * (x p * x p) -/ ring)
  --> m : SpinOrbitals (fun x => x % 2) (spinCount 7 (4 + z))
  --> g1 : ∀ p < 1745 * 2, ∀ q < 1745 * 2, p % 2 = q % 2 → m.γ p q = spinRdm₁ (4 + z) ψ (p % 2) (e (p / 2)) (e (q / 2))
  --> g2 : ∀ p < 1745 * 2, ∀ q < 1745 * 2, ∀ r < 1745 * 2, ∀ s < 1745 * 2, p % 2 = r % 2 → q % 2 = s % 2 → m.Γ p q r s = spinRdm₂ (4 + z) ψ (p % 2) (q % 2) (e (p / 2)) (e (q / 2)) (e (r / 2)) (e (s / 2))
  have a := Bk.mn0 m K hz (by simp [spinCount]) (by simp [spinCount]; /-> ⊢ 7 - (4 + z) = 3 - z -/ omega)
  --> a : EB z ≤ ∑ s ∈ range 2, tr 1745 HP (Bk.gr (Bk.B m s)) + ∑ s ∈ range 2, ∑ t ∈ range 2, Q2 (Bk.Gm m s t)
  have b (s) (h : s<2) : spinCount 7 (4+z) s*E+tr 1745 HP (Bk.gr (Bk.B m s)) ≤ ∑ i with spin (4+z) i=s, ((∫ x, gradSqOf i ψ x)/2+∫ x, VV (x i)*ψ x^2) := by
    refine le_trans (le_of_eq ?_) (lift_spin (e:=E) (t:=range 1745) (M:=fun a b => -HP a b) (f:=e) s up t VV1 (fun _ _ => he.r _) fun u k => ?_)
    --> ⊢ … = (↑(spinCount 7 (4 + z) s) * E * ∫ (x : Config 7), ψ x ^ 2) - ∑ a ∈ range 1745, ∑ b ∈ range 1745, -HP a b * spinRdm₁ (4 + z) ψ s (e a) (e b)
    · simp only [n,neg_mul,sum_neg_distrib,sub_neg_eq_add,mul_one]; congr 1; sc p hp; sc q hq; congr 1
      --> p : ℕ;  hp : p < 1745;  q : ℕ;  hq : q < 1745
      --> ⊢ Bk.gr (Bk.B m s) p q = spinRdm₁ (4 + z) ψ s (e p) (e q)
      have := g1 (2*p+s) (by omega) (2*q+s) (by omega) (by omega); simp only [d _ h] at this; /-> this : m.γ (2 * p + s) (2 * q + s) = spinRdm₁ (4 + z) ψ s (e p) (e q) -/ exact this
    --> u : Space → ℝ;  k : Test u
    --> ⊢ E * ∫ (y : Space), u y ^ 2 ≤ form₁ VV u u + ∑ a ∈ range 1745, ∑ b ∈ range 1745, -HP a b * ((∫ (y : Space), e a y * u y) * ∫ (y : Space), e b y * u y)
    · have := h1 u k; simp only [neg_mul,sum_neg_distrib,quad_tr,tr] at this ⊢; /-> this : (E * ∫ (x : Space), u x ^ 2) + ∑ x ∈ range 1745, ∑ x_1 ∈ range 1745, HP x x_1 * ((∫ (x_2 : Space), e x x_2 * u x_2) * ∫ (x : Space), e x_1 x * u x) ≤ form₁ VV u u  ⊢ E * ∫ (y : Space), u y ^ 2 ≤ form₁ VV u u + -∑ x ∈ range 1745, ∑ x_1 ∈ range 1745, HP x x_1 * ((∫ (y : Space), e x y * u y) * ∫ (y : Space), e x_1 y * u y) -/ linarith
  let R (i j : Fin 7) := ∫ x : Config 7, 1/‖x i-x j‖*ψ x^2
  have c (s r) (h : s<2) (k : r<2) : Q2 (Bk.Gm m s r)+Q2 (Bk.Gm m r s) ≤ ∑ i with spin (4+z) i=s, ∑ j with spin (4+z) j=r ∧ j≠i, R i j := by
    obtain ⟨M,hM⟩ := linQ
    --> M : ℕ × ℕ → ℕ × ℕ → ℝ
    --> hM : ∀ (G : ℕ × ℕ → ℕ × ℕ → ℝ), (fun G => (Q2 fun i j p q => G (i, j) (p, q)) + Q2 fun i j p q => G (j, i) (q, p)) G = ∑ a ∈ range 823 ×ˢ range 823, ∑ b ∈ range 823 ×ˢ range 823, M a b * G a b
    refine le_trans (le_of_eq ?_) (lift_pairs (I:=range 823×ˢrange 823) (M:=M) (f:=fun a => e a.1) (g:=fun a => e a.2) (w:=fun y => 1/‖y 0-y 1‖) s r P t (by fun_prop (disch := decide)) (fun _ _ => ⟨he.r _,he.r _⟩) fun u k _ => ?_)
    --> ⊢ Q2 (Bk.Gm m s r) + Q2 (Bk.Gm m r s) = ∑ a ∈ range 823 ×ˢ range 823, ∑ b ∈ range 823 ×ˢ range 823, M a b * spinRdm₂ (4 + z) ψ s r (e a.1) (e a.2) (e b.1) (e b.2)
    · rw [← hM fun a b => spinRdm₂ (4+z) ψ s r (e a.1) (e a.2) (e b.1) (e b.2)]
      --> ⊢ Q2 (Bk.Gm m s r) + Q2 (Bk.Gm m r s) = (fun G => (Q2 fun i j p q => G (i, j) (p, q)) + Q2 fun i j p q => G (j, i) (q, p)) fun a b => …
      have g : ∀ i<823, ∀ j<823, ∀ p<823, ∀ q<823, Bk.Gm m s r i j p q=spinRdm₂ (4+z) ψ s r (e i) (e j) (e p) (e q) := fun i _ j _ p _ q _ => by
        --> i : ℕ;  x✝³ : i < 823;  j : ℕ;  x✝² : j < 823;  p : ℕ;  x✝¹ : p < 823;  q : ℕ;  x✝ : q < 823
        --> ⊢ Bk.Gm m s r i j p q = spinRdm₂ (4 + z) ψ s r (e i) (e j) (e p) (e q)
        have := g2 (2*i+s) (by omega) (2*j+r) (by omega) (2*p+s) (by omega) (2*q+r) (by omega) (by omega) (by omega)
        --> this : m.Γ (2 * i + s) (2 * j + r) (2 * p + s) (2 * q + r) = spinRdm₂ (4 + z) ψ ((2 * i + s) % 2) ((2 * j + r) % 2) (e ((2 * i + s) / 2)) (e ((2 * j + r) / 2)) (e ((2 * p + s) / 2)) (e ((2 * q + r) / 2))
        simp only [d _ h,d _ k] at this; /-> this : m.Γ (2 * i + s) (2 * j + r) (2 * p + s) (2 * q + r) = spinRdm₂ (4 + z) ψ s r (e i) (e j) (e p) (e q) -/ exact this
      refine congrArg₂ _ (Q2c g) (Q2c fun i a j b p c q d => .trans ?_ (g j b i a q d p c))
      --> i : ℕ;  a : i < 823;  j : ℕ;  b : j < 823;  p : ℕ;  c : p < 823;  q : ℕ;  d : q < 823
      --> ⊢ Bk.Gm m r s i j p q = Bk.Gm m s r j i q p
      simp only [Bk.Gm,Bk.B]; /-> ⊢ ⟪(m.a (2 * j + s)) ((m.a (2 * i + r)) m.Ψ), (m.a (2 * q + s)) ((m.a (2 * p + r)) m.Ψ)⟫ = ⟪(m.a (2 * i + r)) ((m.a (2 * j + s)) m.Ψ), (m.a (2 * p + r)) ((m.a (2 * q + s)) m.Ψ)⟫ -/ rw [m.aa (2*j+s),m.aa (2*q+s),inner_neg_neg]
    --> u : (Fin 2 → Space) → ℝ;  k : Test u;  x✝ : s = r → Pauli 2 u
    --> ⊢ ∑ a ∈ range 823 ×ˢ range 823, ∑ b ∈ range 823 ×ˢ range 823, M a b * ((∫ (y : Fin 2 → Space), e a.1 (y 0) * e a.2 (y 1) * u y) * ∫ (y : Fin 2 → Space), e b.1 (y 0) * e b.2 (y 1) * u y) ≤ ∫ (y : Config 2), 1 / ‖y 0 - y 1‖ * u y ^ 2
    · rw [← hM fun a b => (∫ y : Config 2, e a.1 (y 0)*e a.2 (y 1)*u y)*∫ y : Config 2, e b.1 (y 0)*e b.2 (y 1)*u y]
      --> ⊢ ((fun G => (Q2 fun i j p q => G (i, j) (p, q)) + Q2 fun i j p q => G (j, i) (q, p)) fun a b => (∫ (y : Config 2), e a.1 (y 0) * e a.2 (y 1) * u y) * ∫ (y : Config 2), e b.1 (y 0) * e b.2 (y 1) * u y) ≤ …
      exact two H F he k.rapid _ fun _ _ => rfl
  have s2 (f : ℕ → ℝ) : Σ[p<2] f p=f 0+f 1 := by simp [sum_range_succ]
  have u := sum_by_spin (4+z) fun i => (∫ x, gradSqOf i ψ x)/2+∫ x, VV (x i)*ψ x^2
  --> u : ∑ i, ((∫ (x : Config 7), gradSqOf i ψ x) / 2 + ∫ (x : Config 7), VV (x i) * ψ x ^ 2) = ∑ s ∈ range 2, ∑ i with spin (4 + z) i = s, ((∫ (x : Config 7), gradSqOf i ψ x) / 2 + ∫ (x : Config 7), VV (x i) * ψ x ^ 2)
  have v := sum_pairs_by_spin (4+z) R
  --> v : ∑ i, ∑ j < i, (R i j + R j i) = ∑ s ∈ range 2, ∑ t ∈ range 2, ∑ i with spin (4 + z) i = s, ∑ j with spin (4 + z) j = t ∧ j ≠ i, R i j
  have r (i j) : R i j+R j i=2*R i j := by simp only [R,norm_sub_rev]; /-> ⊢ (∫ (x : Config 7), 1 / ‖x i - x j‖ * ψ x ^ 2) + ∫ (x : Config 7), 1 / ‖x i - x j‖ * ψ x ^ 2 = 2 * ∫ (x : Config 7), 1 / ‖x i - x j‖ * ψ x ^ 2 -/ ring
  simp only [s2,r,← mul_sum] at u v a
  --> u : … = ∑ i with spin (4 + z) i = 0, … + ∑ i with spin (4 + z) i = 1, ((∫ (x : Config 7), gradSqOf i ψ x) / 2 + ∫ (x : Config 7), VV (x i) * ψ x ^ 2)
  --> v : 2 * ∑ i, ∑ i_1 < i, R i i_1 = ∑ i with spin (4 + z) i = 0, ∑ j with spin (4 + z) j = 0 ∧ j ≠ i, R i j + ∑ i with spin (4 + z) i = 0, ∑ j with spin (4 + z) j = 1 ∧ j ≠ i, R i j + (∑ i with spin (4 + z) i = 1, ∑ j with spin (4 + z) j = 0 ∧ j ≠ i, R i j + ∑ i with spin (4 + z) i = 1, ∑ j with spin (4 + z) j = 1 ∧ j ≠ i, R i j)
  --> a : EB z ≤ tr 1745 HP (Bk.gr (Bk.B m 0)) + tr 1745 HP (Bk.gr (Bk.B m 1)) + (Q2 (Bk.Gm m 0 0) + Q2 (Bk.Gm m 0 1) + (Q2 (Bk.Gm m 1 0) + Q2 (Bk.Gm m 1 1)))
  have w : (molecule 7 (4+z) nuclei).energy ψ=∑ i, ((∫ x, gradSqOf i ψ x)/2+∫ x, VV (x i)*ψ x^2)+∑ i, ∑ j ∈ Iio i, R i j+vnn := by
    have := t.rapid
    --> this : Rapid ψ
    have i1 (i : Fin 7) : Integrable fun x : Config 7 => VV (x i)*ψ x^2 := by unfold VV; /-> ⊢ Integrable (fun x => (-∑ c ∈ range 4, nz c * (1 / ‖x i - vec (np c)‖)) * ψ x ^ 2) volume -/ fun_prop
    have i2 (i : Fin 7) : ∀ j ∈ Iio i, Integrable fun x : Config 7 => 1/‖x i-x j‖*ψ x^2 := fun j h => by have := (mem_Iio.1 h).ne'; /-> i j : Fin 7;  h : j ∈ Iio i;  this : i ≠ j  ⊢ Integrable (fun x => 1 / ‖x i - x j‖ * ψ x ^ 2) volume -/ fun_prop (disch := assumption)
    have i3 (i) := integrable_finset_sum _ (i2 i)
    --> i3 : ∀ (i : Fin 7), Integrable (fun a => ∑ i_1 < i, 1 / ‖a i - a i_1‖ * ψ a ^ 2) volume
    have p (x) : (molecule 7 (4+z) nuclei).potential x*ψ x^2=(∑ i, (VV (x i)*ψ x^2+∑ j ∈ Iio i, 1/‖x i-x j‖*ψ x^2))+vnn*ψ x^2 := by
      simp only [molecule,coulomb,vnn_eq,VV_eq,← sum_mul,← add_mul,neg_add_eq_sub]
    rw [QM.energy_eq (Weight.molecule ..) t.trial]; simp only [p]
    --> ⊢ ∑ i, (∫ (x : Config 7), gradSqOf i ψ x) / (2 * (molecule 7 (4 + z) nuclei).mass i) + ∫ (x : Fin 7 → Space), ∑ i, (VV (x i) * ψ x ^ 2 + ∑ j < i, 1 / ‖x i - x j‖ * ψ x ^ 2) + vnn * ψ x ^ 2 = …
    rw [integral_add (integrable_finset_sum _ fun i _ => (i1 i).fun_add (i3 i)) (by fun_prop),integral_finset_sum _ fun i _ => (i1 i).fun_add (i3 i),integral_const_mul,n]
    --> ⊢ … + ((∑ i, ∫ (a : Config 7), VV (a i) * ψ a ^ 2 + ∑ i_1 < i, 1 / ‖a i - a i_1‖ * ψ a ^ 2) + vnn * 1) = …
    simp only [integral_add (i1 _) (i3 _),integral_finset_sum _ (i2 _),sum_add_distrib,molecule,mul_one,R,add_assoc]
  have k : (spinCount 7 (4+z) 0:ℝ)*E+spinCount 7 (4+z) 1*E=7*E := by simp [spinCount,up]; /-> ⊢ (4 + ↑z) * E + (7 - (4 + ↑z)) * E = 7 * E -/ ring
  linarith only [a,u,v,w,k,b 0 two_pos,b 1 one_lt_two,c 0 0 two_pos two_pos,c 0 1 two_pos one_lt_two,c 1 0 one_lt_two two_pos,c 1 1 one_lt_two one_lt_two]
end
end W
end

-- Module Up
section
namespace W
open Finset Numerics QM MeasureTheory Real
open scoped RealInnerProductSpace
set_option maxHeartbeats 200000
attribute [local irreducible] Finset.sum Finset.range
noncomputable section
open Ua Ub QM.CI in
theorem upper (H : N7.Facts) {z} (hz : z<2) : Regular ((molecule 7 (4+z) nuclei).restrict fun ψ => PureSpin (4+z) ψ) ∧ ((molecule 7 (4+z) nuclei).restrict fun ψ => PureSpin (4+z) ψ).groundEnergy<EU z := by
  have O := orb H hz; have R := regular_molecule 7 (4+z) nuclei
  --> O : Orbitals 56 (b2 z);  R : Regular (molecule 7 (4 + z) nuclei)
  have so : CI.SpinOrbitals 112 (·/56) fun p => b2 z (p%56) := ⟨fun _ _ => tb2 _ _,fun p _ q _ h => by
    --> p : ℕ;  x✝¹ : p < 112;  q : ℕ;  x✝ : q < 112;  h : p / 56 = q / 56
    --> ⊢ ∫ (y : Space), b2 z (p % 56) y * b2 z (q % 56) y = if p = q then 1 else 0
    rw [O.overlap _ (by omega) _ (by omega)]; /-> ⊢ (if p % 56 = q % 56 then 1 else 0) = if p = q then 1 else 0 -/ exact if_congr (by have : p/56=q/56 := h; omega) rfl rfl⟩
  have L (a) : Lists 112 (4+z) (·/56) (ka z a) := ⟨kal z a,fun i => by simp only [ka,uo]; /-> a : ℕ;  i : Fin 7  ⊢ (dn 53 (17500 * (7 * z + ↑i) + a) % 56 + if ↑i < 4 + z then 0 else 56) / 56 = if ↑i < 4 + z then 0 else 1 -/ split_ifs <;> omega⟩
  obtain ⟨D,hD⟩ : ∃ D : ℕ → Config 7 → ℝ, ∀ a, D a=slater (4+z) fun i => b2 z (ka z a i%56) := ⟨_,fun _ => rfl⟩
  have T (a) : Trial (D a) := hD a ▸ trial_slater fun _ => tb2 _ _
  have t : Trial fun x => Σ[a<17500] uf z a*D a x := by fun_prop
  have P : Pauli (4+z) fun x => Σ[a<17500] uf z a*D a x := fun i j a b x => by
    --> i j : Fin 7;  a : i ≠ j;  b : ↑i < 4 + z ↔ ↑j < 4 + z;  x : Fin 7 → Space
    --> ⊢ (fun x => ∑ a ∈ range 17500, uf z a * D a x) (x ∘ ⇑(Equiv.swap i j)) = -(fun x => ∑ a ∈ range 17500, uf z a * D a x) x
    simp only [hD,pauli_slater _ i j a b,mul_neg,sum_neg_distrib]
  have S : PureSpin (4+z) fun x => Σ[a<17500] uf z a*D a x := fun j hj x => by
    --> j : Fin 7;  hj : 4 + z ≤ ↑j;  x : Fin 7 → Space
    --> ⊢ (fun x => ∑ a ∈ range 17500, uf z a * D a x) x = ∑ i with ↑i < 4 + z, (fun x => ∑ a ∈ range 17500, uf z a * D a x) (x ∘ ⇑(Equiv.swap i j))
    obtain ⟨w,h⟩ := spinD (b2 z) _ j hj x
    --> w : Vec
    --> h : ∀ (a : Fin 7 → ℕ), CI.Lists 112 (4 + z) (fun x => x / 56) a → slater (4 + z) (fun i => b2 z (a i % 56)) x - ∑ i with ↑i < 4 + z, slater (4 + z) (fun i => b2 z (a i % 56)) (x ∘ ⇑(Equiv.swap i j)) = (DT (SP (ket a))) w
    beta_reduce; rw [← sub_eq_zero,sum_comm,← sum_sub_distrib]; simp only [← mul_sum,← mul_sub,hD,h _ (L _)]
    --> ⊢ ∑ x ∈ range 17500, uf z x * (DT (SP (ket (ka z x)))) w = 0
    rw [show 17500=250*70 from rfl,sum_mul_range]; refine sum_eq_zero fun g hg => ?_
    --> g : ℕ;  hg : g ∈ range 250
    --> ⊢ ∑ j ∈ range 70, uf z (70 * g + j) * (DT (SP (ket (ka z (70 * g + j))))) w = 0
    rw [mem_range] at hg
    --> hg : g < 250
    have := null (v:=Σ[a<70] uf z (70*g+a)•SP (ket (ka z (70*g+a)))) (by
      --> ⊢ (DT (∑ a ∈ range 70, uf z (70 * g + a) • SP (ket (ka z (70 * g + a))))) (∑ a ∈ range 70, uf z (70 * g + a) • SP (ket (ka z (70 * g + a)))) ≤ 0
      refine le_of_mul_le_mul_left ?_ (show (0:ℝ)<6 by norm_num); rw [mul_zero]; refine Eq.trans_le ?_ (H.2.2.2.2.1 z hz g hg)
      --> ⊢ 6 * … = ∑ a ∈ range 70, ∑ b ∈ range 70, uel 1 z (70 * g + a) (70 * g + b)
      rw [map_sum (DT),LinearMap.sum_apply,mul_sum]; sc a ha; rw [map_sum,mul_sum]; sc b hb
      --> a : ℕ;  ha : a < 70;  b : ℕ;  hb : b < 70
      --> ⊢ 6 * (DT (uf z (70 * g + a) • SP (ket (ka z (70 * g + a))))) (uf z (70 * g + b) • SP (ket (ka z (70 * g + b)))) = uel 1 z (70 * g + a) (70 * g + b)
      rw [uel_eq H hz (by omega) (by omega),show uWW 1 z=uW1 by ext; simp [uWW],QS (kal _ _)]; simp only [map_smul,LinearMap.smul_apply,smul_eq_mul]; ring) w
    --> this : (DT (∑ a ∈ range 70, uf z (70 * g + a) • SP (ket (ka z (70 * g + a))))) w = 0
    simpa only [map_sum,LinearMap.sum_apply,map_smul,LinearMap.smul_apply,smul_eq_mul] using this
  have e (a b) : form (molecule 7 (4+z) nuclei) (D a) (D b)-EU z*∫ x, D a x*D b x=Q (uWW 0 z) (ket (ka z a)) (ket (ka z b)) := by
    have x := element_ket (elements_molecule 7 (4+z) nuclei) so (L a) (L b); have y := element_ket elements_overlap so (L a) (L b)
    --> y : ∫ (x : Config 7), slater (4 + z) (fun i => b2 z (ka z a i % 56)) x * slater (4 + z) (fun i => b2 z (ka z b i % 56)) x = element 112 (fun x => x / 56) 1 (fun p q => 0 (b2 z (p % 56)) (b2 z (q % 56))) (fun p q r s => 0 (b2 z (p % 56) * b2 z (q % 56)) (b2 z (r % 56) * b2 z (s % 56))) (ket (ka z a)) (ket (ka z b))
    rw [hD,hD,x,y,show uWW 0 z=uW0 z by ext; simp [uWW]]; unfold uW0; rw [Qa,Q1 (kal _ _)]
    have n (v) : Σ[p<112] Σ[q<112] 6*(if p=q then uE z else 0)*DT (ann p (ket (ka z a))) (ann q v)=6*uE z*((7:ℕ)*DT (ket (ka z a)) v) := by
      rw [← num (kal _ _),mul_sum]; sc p hp; /-> p : ℕ;  hp : p < 112  ⊢ … = 6 * uE z * (DT ((ann p) (ket (ka z a)))) ((ann p) v) -/ simp [hp]
    have m (p) : p%56<98 := by omega
    have h5 (c : Prop) [Decidable c] (x y : ℝ) : (if c then x*0.5 else 0)*y=(if c then x else 0)*y/2 := by split_ifs <;> ring
    have h6 (c : Prop) [Decidable c] (x : ℝ) : 6*(if c then x/6 else 0)=if c then x else 0 := by split_ifs <;> ring
    simp only [mul_add,add_mul,sum_add_distrib,n]
    simp only [element,Q,← DT_def,Pi.zero_apply,ite_self,zero_mul,sum_const_zero,vnn_eq,← VV_eq,G8 H,pix H _ (m _) (m _),RP,uh_eq,h5,h6,← sum_div,uE]; push_cast; ring
  have E : (molecule 7 (4+z) nuclei).energy (fun x => Σ[a<17500] uf z a*D a x)<EU z*∫ x, (Σ[a<17500] uf z a*D a x)^2 := by
    simp only [sq]; rw [← form_self,form_sum_sum R.weight _ _ _ _ (fun a _ => T a) (fun a _ => T a),integral_sum_mul_sum _ _ _ _ fun a _ b _ => ((T a).rapid.mul_slow (T b).rapid.slow).integrable,← sub_neg]
    --> ⊢ ∑ i ∈ range 17500, ∑ j ∈ range 17500, uf z i * form (molecule 7 (4 + z) nuclei) (D i) (D j) * uf z j - EU z * ∑ i ∈ range 17500, ∑ j ∈ range 17500, (uf z i * ∫ (x : Config 7), D i x * D j x) * uf z j < 0
    refine Eq.trans_lt ?_ (H.2.2.2.1 z hz); simp only [mul_sum,← sum_sub_distrib]
    --> ⊢ ∑ x ∈ range 17500, ∑ x_1 ∈ range 17500, (uf z x * form (molecule 7 (4 + z) nuclei) (D x) (D x_1) * uf z x_1 - EU z * ((uf z x * ∫ (x_2 : Config 7), D x x_2 * D x_1 x_2) * uf z x_1)) = ∑ a ∈ range 17500, urow a z
    have s (f : ℕ → ℕ → ℝ) (h : ∀ a b, f a b=f b a) (n) : Σ[a<n] Σ[b<n] f a b=Σ[a<n] (f a a+2*Σ[b<a] f b a) := by
      induction n with
      --> ⊢ ∑ a ∈ range 0, ∑ b ∈ range 0, f a b = ∑ a ∈ range 0, (f a a + 2 * ∑ b ∈ range a, f b a)
      | zero => simp
      --> I : ∑ a ∈ range n, ∑ b ∈ range n, f a b = ∑ a ∈ range n, (f a a + 2 * ∑ b ∈ range a, f b a)
      --> ⊢ ∑ a ∈ range (n + 1), ∑ b ∈ range (n + 1), f a b = ∑ a ∈ range (n + 1), (f a a + 2 * ∑ b ∈ range a, f b a)
      | succ n I => rw [sum_range_succ (fun a => f a a+_),← I]; simp only [sum_range_succ,sum_add_distrib,h n]; /-> ⊢ ∑ x ∈ range n, ∑ b ∈ range n, f x b + ∑ x ∈ range n, f x n + (∑ x ∈ range n, f x n + f n n) = ∑ x ∈ range n, ∑ b ∈ range n, f x b + (f n n + 2 * ∑ x ∈ range n, f x n) -/ ring
    have u {a b} (ha : a<17500) (hb : b<17500) : uf z a*form (molecule 7 (4+z) nuclei) (D a) (D b)*uf z b-EU z*(uf z a*(∫ x, D a x*D b x)*uf z b)=uel 0 z a b := by rw [uel_eq H hz ha hb,← e]; /-> ⊢ … = uf z a * uf z b * (form (molecule 7 (4 + z) nuclei) (D a) (D b) - EU z * ∫ (x : Config 7), D a x * D b x) -/ ring
    rw [s]
    --> ⊢ ∑ a ∈ range 17500, (uf z a * form (molecule 7 (4 + z) nuclei) (D a) (D a) * uf z a - EU z * ((uf z a * ∫ (x : Config 7), D a x * D a x) * uf z a) + 2 * ∑ b ∈ range a, (uf z b * form (molecule 7 (4 + z) nuclei) (D b) (D a) * uf z a - EU z * ((uf z b * ∫ (x : Config 7), D b x * D a x) * uf z a))) = ∑ a ∈ range 17500, urow a z
    · sc a ha; /-> a : ℕ;  ha : a < 17500  ⊢ … + … = urow a z -/ rw [urow,u ha ha,sum_congr rfl fun b hb => u ((mem_range.1 hb).trans ha) ha]
    --> ⊢ ∀ (a b : ℕ), uf z a * form (molecule 7 (4 + z) nuclei) (D a) (D b) * uf z b - EU z * ((uf z a * ∫ (x : Config 7), D a x * D b x) * uf z b) = uf z b * form (molecule 7 (4 + z) nuclei) (D b) (D a) * uf z a - EU z * ((uf z b * ∫ (x : Config 7), D b x * D a x) * uf z a)
    · intro a b; rw [form_comm]; simp only [mul_comm (D a _)]; /-> a b : ℕ  ⊢ uf z a * … * uf z b - EU z * ((uf z a * ∫ (x : Config 7), D b x * D a x) * uf z b) = uf z b * form (molecule 7 (4 + z) nuclei) (D b) (D a) * uf z a - … -/ ring
  have A : Admits ((molecule 7 (4+z) nuclei).restrict fun ψ => PureSpin (4+z) ψ).Allowed _ := ((smoothable_pauli (4+z)).and (smoothable_spin (4+z))).admits t ⟨P,S⟩
  --> A : Admits ((molecule 7 (4 + z) nuclei).restrict fun ψ => PureSpin (4 + z) ψ).Allowed fun x => ∑ a ∈ range 17500, uf z a * D a x
  have A0 : Admits (molecule 7 (4+z) nuclei).Allowed _ := (smoothable_pauli (4+z)).admits t P
  --> A0 : Admits (molecule 7 (4 + z) nuclei).Allowed fun x => ∑ a ∈ range 17500, uf z a * D a x
  have R' := R.restrict A (by
    --> ⊢ 0 < ∫ (x : Config 7), (∑ a ∈ range 17500, uf z a * D a x) ^ 2
    refine (integral_nonneg fun _ => sq_nonneg _).lt_of_ne fun h => ?_
    --> h : 0 = ∫ (x : Config 7), (∑ a ∈ range 17500, uf z a * D a x) ^ 2  ⊢ False
    exact lt_irrefl _ (R.groundEnergy_lt A0 (by rw [← h,mul_zero] at E ⊢; exact E))) fun t f g _ _ a b j h x => by
      --> t : ℝ;  f g : Config 7 → ℝ;  x✝¹ : Test f;  x✝ : Test g;  a : PureSpin (4 + z) f
      --> b : PureSpin (4 + z) g;  j : Fin 7;  h : 4 + z ≤ ↑j;  x : Fin 7 → Space
      --> ⊢ (fun x => t * f x + g x) x = ∑ i with ↑i < 4 + z, (fun x => t * f x + g x) (x ∘ ⇑(Equiv.swap i j))
      beta_reduce; /-> ⊢ t * f x + g x = ∑ i with ↑i < 4 + z, (t * f (x ∘ ⇑(Equiv.swap i j)) + g (x ∘ ⇑(Equiv.swap i j))) -/ rw [sum_add_distrib,← mul_sum,← a j h,← b j h]
  --> R' : Regular ((molecule 7 (4 + z) nuclei).restrict fun ψ => PureSpin (4 + z) ψ)
  exact ⟨R',R'.groundEnergy_lt A E⟩
end
end W
end

-- Module N8
def N8.Facts : Prop :=
  ((((0.4340543 : ℝ) + (Numerics.«EU» (0 : ℕ))) + (0.000000007 : ℝ)) ≤ (((Numerics.«EB» (1 : ℕ)) + Numerics.«vnn») + ((7 : ℝ) * Numerics.«e0»))) ∧
  (((Numerics.«EU» (1 : ℕ)) + (0.000000007 : ℝ)) ≤ ((((Numerics.«EB» (0 : ℕ)) + Numerics.«vnn») + ((7 : ℝ) * Numerics.«e0»)) + (0.9365726 : ℝ))) ∧
  True
section

end

-- Module Main
theorem Facts.N1 (h : _root_.Facts) : N1.Facts :=
  ⟨h.1, trivial⟩
theorem Facts.N2 (h : _root_.Facts) : N2.Facts :=
  ⟨h.2.1, h.2.2.1, h.2.2.2.1, trivial⟩
theorem Facts.N6 (h : _root_.Facts) : N6.Facts :=
  ⟨h.2.2.2.2.1, h.2.2.2.2.2.1, trivial⟩
theorem Facts.N7 (h : _root_.Facts) : N7.Facts := …  -- left out, as it's much like another proof
theorem Facts.N3 (h : _root_.Facts) : N3.Facts :=
  ⟨h.2.2.2.2.2.2.2.2.2.2.2.1, h.2.2.2.2.2.2.2.2.2.2.2.2.1, trivial⟩
theorem Facts.N4 (h : _root_.Facts) : N4.Facts := …  -- left out, as it's much like another proof
theorem Facts.N5 (h : _root_.Facts) : N5.Facts := …  -- left out, as it's much like another proof
theorem Facts.N8 (h : _root_.Facts) : N8.Facts :=
  ⟨h.2.2.2.2.2.2.2.2.2.2.2.2.2.2.2.2.2.2.2.2.2.2.2.1, h.2.2.2.2.2.2.2.2.2.2.2.2.2.2.2.2.2.2.2.2.2.2.2.2.1, trivial⟩
section
theorem main : Facts → Claim (0.4340543) ∧ ¬Claim (0.9365726) := by
  intro h
  --> h : Facts
  obtain ⟨e,he,hg,h1⟩ := W.one h.N1 h.N2 (W.Cr.crude h.N6)
  --> e : ℕ → Space → ℝ;  he : W.Frame e
  --> hg : ∀ (y : ℕ → ℝ), QM.quad 1745 (fun i j => ∫ (x : Space), e i x * e j x) y ≤ ∑ k ∈ Finset.range 1745, y k ^ 2
  --> h1 : ∀ (u : Space → ℝ), QM.Test u → (((Numerics.e0 - 1e-9) * ∫ (x : Space), u x ^ 2) + QM.quad 1745 Numerics.HP fun p => ∫ (x : Space), e p x * u x) ≤ QM.form₁ W.VV u u
  have l (z) (hz : z<2) := (QM.Regular.le_groundEnergy_iff_states (W.upper h.N7 hz).1).2 fun ψ s => W.link h.N3 h.N4 h.N5 he hg h1 hz ⟨s.1,s.2.1⟩ s.2.2.1.1 s.2.2.2
  --> l : ∀ z < 2, Numerics.EB z + Numerics.vnn + 7 * (Numerics.e0 - 1e-9) ≤ ((molecule 7 (4 + z) nuclei).restrict fun ψ => PureSpin (4 + z) ψ).groundEnergy
  have a : _ ≤ reference.groundEnergy := l 0 (by omega)
  --> a : Numerics.EB 0 + Numerics.vnn + 7 * (Numerics.e0 - 1e-9) ≤ reference.groundEnergy
  have b : _ ≤ states.groundEnergy := l 1 (by omega)
  --> b : Numerics.EB 1 + Numerics.vnn + 7 * (Numerics.e0 - 1e-9) ≤ states.groundEnergy
  have c : reference.groundEnergy<_ := (W.upper h.N7 (z:=0) (by omega)).2
  --> c : reference.groundEnergy < Numerics.EU 0
  have d : states.groundEnergy<_ := (W.upper h.N7 (z:=1) (by omega)).2
  --> d : states.groundEnergy < Numerics.EU 1
  obtain ⟨u,v,-⟩ := h.N8
  --> u : 0.4340543 + Numerics.EU 0 + 7e-9 ≤ Numerics.EB 1 + Numerics.vnn + 7 * Numerics.e0
  --> v : Numerics.EU 1 + 7e-9 ≤ Numerics.EB 0 + Numerics.vnn + 7 * Numerics.e0 + 0.9365726
  unfold Claim quantity; rw [not_le]
  --> ⊢ 0.4340543 ≤ states.groundEnergy - reference.groundEnergy ∧ states.groundEnergy - reference.groundEnergy < 0.9365726
  constructor <;> linarith only [a,b,c,d,u,v]
end
```
